# C₂²⁺: point density: bounds proved in Lean

## Problem

I want rigorous lower and upper bounds on the electron density at a point in the ground state of C₂²⁺ with its nuclei 2.548 bohr apart. That is the density of the electrons of both spins at the point (0, 0, 0), in bohr⁻³. The Hamiltonian is the nonrelativistic Coulomb one, with fixed point nuclei, whose positions the Lean file below gives in bohr. If the lowest level is degenerate, I want the least value over its real wave functions.

## Result

The exact value is between 0 and 3.6488110001.

## The claim in Lean 4

```lean
import Mathlib

open MeasureTheory

abbrev Space := EuclideanSpace ℝ (Fin 3)

/-- `N` quantum particles: their masses, their potential energy, and a condition on their wave function. -/
structure Particles (N : ℕ) where
  mass : Fin N → ℝ
  potential : (Fin N → Space) → ℝ
  Allowed : ((Fin N → Space) → ℝ) → Prop

def Particles.IsState {N : ℕ} (S : Particles N) (ψ : (Fin N → Space) → ℝ) : Prop :=
  ContDiff ℝ (⊤ : ℕ∞) ψ ∧ HasCompactSupport ψ ∧ S.Allowed ψ ∧ ∫ x, ψ x ^ 2 = 1

noncomputable def kinetic {N : ℕ} (mass : Fin N → ℝ) (ψ : (Fin N → Space) → ℝ)
    (x : Fin N → Space) : ℝ :=
  ∑ i, ∑ k, fderiv ℝ ψ x (Pi.single i (EuclideanSpace.single k 1)) ^ 2 / (2 * mass i)

noncomputable def Particles.energy {N : ℕ} (S : Particles N) (ψ : (Fin N → Space) → ℝ) : ℝ :=
  ∫ x, (kinetic S.mass ψ x + S.potential x * ψ x ^ 2)

noncomputable def Particles.groundEnergy {N : ℕ} (S : Particles N) : ℝ :=
  sInf (S.energy '' {ψ | S.IsState ψ})

/-- The Pauli principle for electrons, of which the first `up` have spin up and the rest spin down. -/
def Pauli {N : ℕ} (up : ℕ) (ψ : (Fin N → Space) → ℝ) : Prop :=
  ∀ i j : Fin N, i ≠ j → (i.val < up ↔ j.val < up) → ∀ x, ψ (x ∘ Equiv.swap i j) = -ψ x

/-- The Coulomb energy of electrons at `x`, among nuclei given as (charge, position). -/
noncomputable def coulomb {N : ℕ} (nuclei : List (ℝ × Space)) (x : Fin N → Space) : ℝ :=
  ∑ i, ((∑ j ∈ Finset.Iio i, 1 / ‖x i - x j‖) - (nuclei.map fun n => n.1 / ‖x i - n.2‖).sum)

/-- The Coulomb repulsion of the nuclei, with each pair counted once. -/
noncomputable def nuclearRepulsion : List (ℝ × Space) → ℝ
  | [] => 0
  | n :: rest => (rest.map fun m => n.1 * m.1 / ‖n.2 - m.2‖).sum + nuclearRepulsion rest

/-- `N` electrons, `up` of them with spin up, among fixed nuclei. -/
noncomputable def molecule (N up : ℕ) (nuclei : List (ℝ × Space)) : Particles N where
  mass _ := 1
  potential x := coulomb nuclei x + nuclearRepulsion nuclei
  Allowed := Pauli up

/-- The same particles, with a further condition on their wave function. -/
def Particles.restrict {N : ℕ} (S : Particles N) (P : ((Fin N → Space) → ℝ) → Prop) : Particles N :=
  { S with Allowed := fun ψ => S.Allowed ψ ∧ P ψ }

/-- The same particles, with `V` added to their potential energy. -/
def Particles.perturb {N : ℕ} (S : Particles N) (V : (Fin N → Space) → ℝ) : Particles N :=
  { S with potential := fun x => S.potential x + V x }

/-- The energy levels, by the min-max principle. They are counted from 0, with multiplicity. -/
noncomputable def Particles.level {N : ℕ} (S : Particles N) (k : ℕ) : ℝ :=
  sInf {E | ∃ ψ : Fin (k + 1) → (Fin N → Space) → ℝ, ∀ c : Fin (k + 1) → ℝ, ∑ a, c a ^ 2 = 1 →
    S.IsState (∑ a, c a • ψ a) ∧ S.energy (∑ a, c a • ψ a) ≤ E}

noncomputable def mean {N : ℕ} (f ψ : (Fin N → Space) → ℝ) : ℝ :=
  ∫ x, f x * ψ x ^ 2

/-- The value of `A` in the ground state, or its least value if there are several: the lower limit of
`A ψ` as the energy of `ψ` tends to the lowest. -/
noncomputable def Particles.groundValue {N : ℕ} (S : Particles N) (A : ((Fin N → Space) → ℝ) → ℝ) : ℝ :=
  sSup {a | ∃ ε > 0, ∀ ψ, S.IsState ψ → S.energy ψ ≤ S.groundEnergy + ε → a ≤ A ψ}

/-- The ground state's mean of a singular function, given as the limit of `f a` as `a` falls to 0. -/
noncomputable def Particles.singularMean {N : ℕ} (S : Particles N)
    (f : ℝ → (Fin N → Space) → ℝ) : ℝ :=
  Filter.liminf (fun a => S.groundValue (mean (f a))) (nhdsWithin 0 (Set.Ioi 0))

/-- As `a` falls to 0, `spike a ‖y‖` tends to Dirac's delta function in three dimensions. -/
noncomputable def spike (a r : ℝ) : ℝ :=
  3 * a ^ 2 / (4 * Real.pi * Real.sqrt (r ^ 2 + a ^ 2) ^ 5)

noncomputable def nuclei : List (ℝ × Space) :=
  [(6, !₂[0, 0, -1.274]), (6, !₂[0, 0, 1.274])]

noncomputable def quantity : ℝ :=
  (molecule 10 5 nuclei).singularMean fun a x => ∑ i, spike a ‖x i - !₂[0, 0, 0]‖

def Claim (bound : ℝ) : Prop :=
  bound ≤ quantity
```

## Numerical facts

These assertions were checked in ball arithmetic. The proof assumes them, as the proposition `Facts` about exact real numbers, with their definitions in the namespace `Numerics`. A body of `...` stands for an array in the certificate.

```python
bits = 64
def bA(a: Nat, k: Nat) -> Real: ...
def bt(a: Nat) -> Real: ...
def bC(i: Nat, a: Nat) -> Real: ...
def kr(t: Real, d: Real) -> Real:
    return 2/sqrt(pi*t)*boys(0,d/t)
@table(55,55)
def bd(a: Nat, b: Nat) -> Real:
    return sum((bA(a,k)-bA(b,k))**2 for k in range(3))
@table(55,55)
def ov(a: Nat, b: Nat) -> Real:
    return exp(-bd(a,b)/(bt(a)+bt(b)))/sqrt(pi*(bt(a)+bt(b)))**3
@table(55,55)
def tp(a: Nat, b: Nat) -> Real:
    return bt(a)*bt(b)/(bt(a)+bt(b))
@table(55,55,3)
def cP(a: Nat, b: Nat, k: Nat) -> Real:
    return (bt(b)*bA(a,k)+bt(a)*bA(b,k))/(bt(a)+bt(b))
def nuc(a: Nat, b: Nat, z: Real) -> Real:
    return kr(tp(a,b),cP(a,b,0)**2+cP(a,b,1)**2+(cP(a,b,2)-z)**2)
@table(55,55)
def hc(a: Nat, b: Nat) -> Real:
    return ov(a,b)*(3/(bt(a)+bt(b))-2*bd(a,b)/(bt(a)+bt(b))**2-6*nuc(a,b,-1.274)-6*nuc(a,b,1.274))
@table(55,55,55,55)
def eri(a: Nat, b: Nat, c: Nat, d: Nat) -> Real:
    return ov(a,b)*ov(c,d)*kr(tp(a,b)+tp(c,d),sum((cP(a,b,k)-cP(c,d,k))**2 for k in range(3)))
@table(5,55)
def GS(i: Nat, e: Nat) -> Real:
    return bC(i,e)-sum(sum(bC(i,a)*GS(j,b)*ov(a,b) for a in range(55) for b in range(55))/sum(GS(j,a)*GS(j,b)*ov(a,b) for a in range(55) for b in range(55))*GS(j,e) for j in range(i))
@table(5)
def GN(i: Nat) -> Real:
    return sum(GS(i,a)*GS(i,b)*ov(a,b) for a in range(55) for b in range(55))
@table(5,55)
def oc(i: Nat, a: Nat) -> Real:
    return GS(i,a)/sqrt(GN(i))
def two(i: Nat, j: Nat, k: Nat, l: Nat) -> Real:
    return sum(oc(i,a)*oc(j,b)*sum(oc(k,c)*oc(l,d)*eri(a,b,c,d) for c in range(55) for d in range(55)) for a in range(55) for b in range(55))
assert all(0<bt(a) for a in range(55)) and all(0<GN(i) for i in range(5)) and show(2*sum(oc(i,a)*oc(i,b)*hc(a,b) for i in range(5) for a in range(55) for b in range(55))+sum(2*two(i,i,j,j)-two(i,j,j,i) for i in range(5) for j in range(5)))<=-88.3199
def xi(i: Nat) -> Real: ...
def et(j: Nat) -> Real: ...
def cz(c: Nat) -> Real: ...
def gt(k: Nat) -> Real: ...
def ts(t: Nat) -> Real: ...
def dg(d: Nat) -> Real: ...
def sc(p: Nat, k: Nat) -> Real: ...
def mu(p: Nat) -> Real: ...
def gc(k: Nat) -> Nat: ...
def db(c: Nat, i: Nat, j: Nat) -> Nat: ...
def ti(p: Nat, i: Nat, j: Nat) -> Nat: ...
assert xi(0)==1 and et(0)==-1 and et(1312)==1 and 1000<=xi(736) and all(xi(i)<xi(i+1) for i in range(736)) and all(et(j)<et(j+1) for j in range(1312))
@table(1312)
def e2l(j: Nat) -> Real:
    return max(0,max(et(j),-et(j+1)))**2
@table(1312)
def e2h(j: Nat) -> Real:
    return max(et(j)**2,et(j+1)**2)
@table(736,1312)
def jl(i: Nat, j: Nat) -> Real:
    return xi(i)**2-e2h(j)
@table(736,1312)
def jh(i: Nat, j: Nat) -> Real:
    return xi(i+1)**2-e2l(j)
@table(736,1312)
def sh(i: Nat, j: Nat) -> Real:
    return 1.274*sqrt((xi(i+1)**2-1)*(1-e2l(j)))
@table(736,1312)
def zl(i: Nat, j: Nat) -> Real:
    return 1.274*min(xi(i)*et(j),xi(i+1)*et(j))
@table(736,1312)
def zh(i: Nat, j: Nat) -> Real:
    return 1.274*max(xi(i)*et(j+1),xi(i+1)*et(j+1))
@table(640,1312)
def dd(i: Nat, j: Nat) -> Real:
    return 1/(xi(i+1)**2-1)+1/(1-e2l(j))
@table(640,1312)
def ar(i: Nat, j: Nat) -> Real:
    return (xi(i+1)-xi(i))*(et(j+1)-et(j))
@table(640,1312)
def om(i: Nat, j: Nat) -> Real:
    return ar(i,j)/jl(i,j) if 0<jl(i,j) else pi*sqrt(xi(i+1)**2-1)/2
def ds(x: Real, y: Real, z: Real) -> Real:
    return 1.274**2*(x**2+y**2-1)-2*1.274*x*y*z+z**2
assert all(0<gt(k) and gc(k)<5 for k in range(11)) and all(0<ts(t) for t in range(64)) and all(max(max(ds(xi(i),et(j),cz(c)),ds(xi(i),et(j+1),cz(c))),max(ds(xi(i+1),et(j),cz(c)),ds(xi(i+1),et(j+1),cz(c))))<=dg(db(c,i,j)) for i in range(736) for j in range(1312) for c in range(5)) and all(0<=sc(p,k) for p in range(54+1) for k in range(11))
@table(64,11,8000)
def KT(t: Nat, k: Nat, d: Nat) -> Real:
    return kr(ts(t)+gt(k),dg(d))
@table(64)
def slf(t: Nat) -> Real:
    return kr(ts(t)+ts(t),0)/2
def vl(p: Nat, i: Nat, j: Nat) -> Real:
    return sum(sc(p,k)*KT(ti(p,i//8,j//8)%64,k,db(gc(k),i,j)) for k in range(11))-slf(ti(p,i//8,j//8)%64)
def DD(p: Nat) -> Real:
    return sum(sc(p,k)*sc(p,l)*kr(gt(k)+gt(l),(cz(gc(k))-cz(gc(l)))**2) for k in range(11) for l in range(11))/2
def low(i: Nat, j: Nat, r: Real) -> Real:
    return -30.576*xi(i+1)+3.246152*min(jl(i,j)*r,jh(i,j)*r)
def sn(l: Nat) -> Real: ...
def zn(k: Nat) -> Real: ...
def dl(k: Nat) -> Real: ...
def qq(p: Nat) -> Real: ...
def SH(p: Nat) -> Real: ...
def SS(p: Nat) -> Real:
    return SH(p//18*9+(8-p%18 if p%18<9 else p%18-9))
def cS(p: Nat, i: Nat, j: Nat) -> Real:
    return low(i,j,vl(p,i,j)-mu(p)+qq(p)/sqrt((sh(i,j)+sn(p//9))**2+max(zh(i,j)-zn(9+p%9),zn(9+p%9)-zl(i,j))**2+dl(9+p%9)))
@table(54,640,1312)
def cT(p: Nat, i: Nat, j: Nat) -> Real:
    return cS(p,i,j)
assert all(0.01<=-mu(p)-slf(63) for p in range(54+1)) and all(1<=qq(p) and all(0<=cS(p,640+i,j) for i in range(736-640) for j in range(1312)) for p in range(54)) and all(0<dl(k) for k in range(18)) and all(0<=sn(l) for l in range(6)) and all(zn(k)<zn(k+1) and (zn(k+1)-zn(k))**2<=min(dl(k),dl(k+1)) for k in range(18-1))
def Sc(i: Nat, j: Nat) -> Real: ...
def cM(i: Nat, j: Nat) -> Real: ...
def gM(i: Nat, j: Nat) -> Real: ...
def si(i: Nat, j: Nat) -> Nat: ...
def b0(i: Nat, j: Nat) -> Nat: ...
def bn(i: Nat, j: Nat) -> Nat: ...
def itp(l: Nat, k: Nat, z: Real) -> Real:
    return SS(l*18+k)+(z-zn(k))/(zn(k+1)-zn(k))*(SS(l*18+(k+1))-SS(l*18+k))
assert all(Sc(i,j)<=0 or (si(i,j)<6 and sh(i,j)<=sn(si(i,j)) and zn(0)<=zl(i,j) and zh(i,j)<=zn(18-1) and all(zh(i,j)<zn(k) or zn(k+1)<zl(i,j) or Sc(i,j)<=min(itp(si(i,j),k,zl(i,j)),itp(si(i,j),k,zh(i,j))) for k in range(18-1))) for i in range(736) for j in range(1312))
def ml(a: Real, b: Real, c: Real, d: Real) -> Real:
    return min(min(a*c,a*d),min(b*c,b*d))
def mh(a: Real, b: Real, c: Real, d: Real) -> Real:
    return max(max(a*c,a*d),max(b*c,b*d))
def wL(k: Nat) -> Real:
    return k/65536
def wH(k: Nat) -> Real:
    return (k+1)/65536
def alL(k: Nat) -> Real:
    return 0
def alH(k: Nat) -> Real:
    return 0.000000000001
@table(65536)
def x1L(k: Nat) -> Real:
    return ml(wL(k),wH(k),wL(k),wH(k))
@table(65536)
def x1H(k: Nat) -> Real:
    return mh(wL(k),wH(k),wL(k),wH(k))
@table(65536)
def vL(k: Nat) -> Real:
    return x1L(k)
@table(65536)
def vH(k: Nat) -> Real:
    return x1H(k)
@table(65536)
def uL(k: Nat) -> Real:
    return (real(1)-vH(k))
@table(65536)
def uH(k: Nat) -> Real:
    return (real(1)-vL(k))
@table(65536)
def suL(k: Nat) -> Real:
    return sqrt(uL(k))
@table(65536)
def suH(k: Nat) -> Real:
    return sqrt(uH(k))
@table(65536)
def x2L(k: Nat) -> Real:
    return ml(alL(k),alH(k),uL(k),uH(k))
@table(65536)
def x2H(k: Nat) -> Real:
    return mh(alL(k),alH(k),uL(k),uH(k))
@table(65536)
def roL(k: Nat) -> Real:
    return (vL(k)-x2H(k))
@table(65536)
def roH(k: Nat) -> Real:
    return (vH(k)-x2L(k))
@table(65536)
def x3L(k: Nat) -> Real:
    return ml(vL(k),vH(k),(140.026),(140.026))
@table(65536)
def x3H(k: Nat) -> Real:
    return mh(vL(k),vH(k),(140.026),(140.026))
@table(65536)
def x4L(k: Nat) -> Real:
    return ml(vL(k),vH(k),((8.19)+x3L(k)),((8.19)+x3H(k)))
@table(65536)
def x4H(k: Nat) -> Real:
    return mh(vL(k),vH(k),((8.19)+x3L(k)),((8.19)+x3H(k)))
@table(65536)
def x5L(k: Nat) -> Real:
    return ml(vL(k),vH(k),((-7.993)+x4L(k)),((-7.993)+x4H(k)))
@table(65536)
def x5H(k: Nat) -> Real:
    return mh(vL(k),vH(k),((-7.993)+x4L(k)),((-7.993)+x4H(k)))
@table(65536)
def P0L(k: Nat) -> Real:
    return ((3.86)+x5L(k))
@table(65536)
def P0H(k: Nat) -> Real:
    return ((3.86)+x5H(k))
@table(65536)
def x6L(k: Nat) -> Real:
    return ml(real(2),real(2),(-7.993),(-7.993))
@table(65536)
def x6H(k: Nat) -> Real:
    return mh(real(2),real(2),(-7.993),(-7.993))
@table(65536)
def x7L(k: Nat) -> Real:
    return ml(real(3),real(3),(8.19),(8.19))
@table(65536)
def x7H(k: Nat) -> Real:
    return mh(real(3),real(3),(8.19),(8.19))
@table(65536)
def x8L(k: Nat) -> Real:
    return ml(vL(k),vH(k),real(4),real(4))
@table(65536)
def x8H(k: Nat) -> Real:
    return mh(vL(k),vH(k),real(4),real(4))
@table(65536)
def x9L(k: Nat) -> Real:
    return ml(x8L(k),x8H(k),(140.026),(140.026))
@table(65536)
def x9H(k: Nat) -> Real:
    return mh(x8L(k),x8H(k),(140.026),(140.026))
@table(65536)
def x10L(k: Nat) -> Real:
    return ml(vL(k),vH(k),(x7L(k)+x9L(k)),(x7H(k)+x9H(k)))
@table(65536)
def x10H(k: Nat) -> Real:
    return mh(vL(k),vH(k),(x7L(k)+x9L(k)),(x7H(k)+x9H(k)))
@table(65536)
def x11L(k: Nat) -> Real:
    return ml(vL(k),vH(k),(x6L(k)+x10L(k)),(x6H(k)+x10H(k)))
@table(65536)
def x11H(k: Nat) -> Real:
    return mh(vL(k),vH(k),(x6L(k)+x10L(k)),(x6H(k)+x10H(k)))
@table(65536)
def P1L(k: Nat) -> Real:
    return ((3.86)+x11L(k))
@table(65536)
def P1H(k: Nat) -> Real:
    return ((3.86)+x11H(k))
@table(65536)
def x12L(k: Nat) -> Real:
    return ml(real(2),real(2),(-7.993),(-7.993))
@table(65536)
def x12H(k: Nat) -> Real:
    return mh(real(2),real(2),(-7.993),(-7.993))
@table(65536)
def x13L(k: Nat) -> Real:
    return ml(real(6),real(6),(8.19),(8.19))
@table(65536)
def x13H(k: Nat) -> Real:
    return mh(real(6),real(6),(8.19),(8.19))
@table(65536)
def x14L(k: Nat) -> Real:
    return ml(vL(k),vH(k),real(12),real(12))
@table(65536)
def x14H(k: Nat) -> Real:
    return mh(vL(k),vH(k),real(12),real(12))
@table(65536)
def x15L(k: Nat) -> Real:
    return ml(x14L(k),x14H(k),(140.026),(140.026))
@table(65536)
def x15H(k: Nat) -> Real:
    return mh(x14L(k),x14H(k),(140.026),(140.026))
@table(65536)
def x16L(k: Nat) -> Real:
    return ml(vL(k),vH(k),(x13L(k)+x15L(k)),(x13H(k)+x15H(k)))
@table(65536)
def x16H(k: Nat) -> Real:
    return mh(vL(k),vH(k),(x13L(k)+x15L(k)),(x13H(k)+x15H(k)))
@table(65536)
def P2L(k: Nat) -> Real:
    return (x12L(k)+x16L(k))
@table(65536)
def P2H(k: Nat) -> Real:
    return (x12H(k)+x16H(k))
@table(65536)
def x17L(k: Nat) -> Real:
    return ml(vL(k),vH(k),P0L(k),P0H(k))
@table(65536)
def x17H(k: Nat) -> Real:
    return mh(vL(k),vH(k),P0L(k),P0H(k))
@table(65536)
def EL(k: Nat) -> Real:
    return exp((real(0)-x17H(k)))
@table(65536)
def EH(k: Nat) -> Real:
    return exp((real(0)-x17L(k)))
@table(65536)
def x18L(k: Nat) -> Real:
    return ml(uL(k),uH(k),P1L(k),P1H(k))
@table(65536)
def x18H(k: Nat) -> Real:
    return mh(uL(k),uH(k),P1L(k),P1H(k))
@table(65536)
def AL(k: Nat) -> Real:
    return (real(2)+x18L(k))
@table(65536)
def AH(k: Nat) -> Real:
    return (real(2)+x18H(k))
@table(65536)
def x19L(k: Nat) -> Real:
    return ml(uL(k),uH(k),P1L(k),P1H(k))
@table(65536)
def x19H(k: Nat) -> Real:
    return mh(uL(k),uH(k),P1L(k),P1H(k))
@table(65536)
def x20L(k: Nat) -> Real:
    return ml((real(3)+x19L(k)),(real(3)+x19H(k)),AL(k),AH(k))
@table(65536)
def x20H(k: Nat) -> Real:
    return mh((real(3)+x19L(k)),(real(3)+x19H(k)),AL(k),AH(k))
@table(65536)
def x21L(k: Nat) -> Real:
    return ml(uL(k),uH(k),P2L(k),P2H(k))
@table(65536)
def x21H(k: Nat) -> Real:
    return mh(uL(k),uH(k),P2L(k),P2H(k))
@table(65536)
def x22L(k: Nat) -> Real:
    return ml(uL(k),uH(k),(P1L(k)-x21H(k)),(P1H(k)-x21L(k)))
@table(65536)
def x22H(k: Nat) -> Real:
    return mh(uL(k),uH(k),(P1L(k)-x21H(k)),(P1H(k)-x21L(k)))
@table(65536)
def BL(k: Nat) -> Real:
    return (x20L(k)+x22L(k))
@table(65536)
def BH(k: Nat) -> Real:
    return (x20H(k)+x22H(k))
@table(65536)
def x23L(k: Nat) -> Real:
    return ml(uL(k),uH(k),uL(k),uH(k))
@table(65536)
def x23H(k: Nat) -> Real:
    return mh(uL(k),uH(k),uL(k),uH(k))
@table(65536)
def x24L(k: Nat) -> Real:
    return ml(x23L(k),x23H(k),EL(k),EH(k))
@table(65536)
def x24H(k: Nat) -> Real:
    return mh(x23L(k),x23H(k),EL(k),EH(k))
@table(65536)
def HL(k: Nat) -> Real:
    return x24L(k)
@table(65536)
def HH(k: Nat) -> Real:
    return x24H(k)
@table(65536)
def x25L(k: Nat) -> Real:
    return ml(uL(k),uH(k),HL(k),HH(k))
@table(65536)
def x25H(k: Nat) -> Real:
    return mh(uL(k),uH(k),HL(k),HH(k))
@table(65536)
def x26L(k: Nat) -> Real:
    return ml(x25L(k),x25H(k),AL(k),AH(k))
@table(65536)
def x26H(k: Nat) -> Real:
    return mh(x25L(k),x25H(k),AL(k),AH(k))
@table(65536)
def H1L(k: Nat) -> Real:
    return (real(0)-x26H(k))
@table(65536)
def H1H(k: Nat) -> Real:
    return (real(0)-x26L(k))
@table(65536)
def x27L(k: Nat) -> Real:
    return ml((1.5),(1.5),uL(k),uH(k))
@table(65536)
def x27H(k: Nat) -> Real:
    return mh((1.5),(1.5),uL(k),uH(k))
@table(65536)
def x28L(k: Nat) -> Real:
    return ml(x27L(k),x27H(k),AL(k),AH(k))
@table(65536)
def x28H(k: Nat) -> Real:
    return mh(x27L(k),x27H(k),AL(k),AH(k))
@table(65536)
def x29L(k: Nat) -> Real:
    return ml(roL(k),roH(k),uL(k),uH(k))
@table(65536)
def x29H(k: Nat) -> Real:
    return mh(roL(k),roH(k),uL(k),uH(k))
@table(65536)
def x30L(k: Nat) -> Real:
    return ml(x29L(k),x29H(k),BL(k),BH(k))
@table(65536)
def x30H(k: Nat) -> Real:
    return mh(x29L(k),x29H(k),BL(k),BH(k))
@table(65536)
def x31L(k: Nat) -> Real:
    return ml((1.5),(1.5),(3.336),(3.336))
@table(65536)
def x31H(k: Nat) -> Real:
    return mh((1.5),(1.5),(3.336),(3.336))
@table(65536)
def x32L(k: Nat) -> Real:
    return ml((3.336),(3.336),roL(k),roH(k))
@table(65536)
def x32H(k: Nat) -> Real:
    return mh((3.336),(3.336),roL(k),roH(k))
@table(65536)
def x33L(k: Nat) -> Real:
    return ml(x32L(k),x32H(k),AL(k),AH(k))
@table(65536)
def x33H(k: Nat) -> Real:
    return mh(x32L(k),x32H(k),AL(k),AH(k))
@table(65536)
def x34L(k: Nat) -> Real:
    return ml(HL(k),HH(k),(((x28L(k)-x30H(k))+x31L(k))-x33H(k)),(((x28H(k)-x30L(k))+x31H(k))-x33L(k)))
@table(65536)
def x34H(k: Nat) -> Real:
    return mh(HL(k),HH(k),(((x28L(k)-x30H(k))+x31L(k))-x33H(k)),(((x28H(k)-x30L(k))+x31H(k))-x33L(k)))
@table(65536)
def x35L(k: Nat) -> Real:
    return ml((0.5),(0.5),(3.336),(3.336))
@table(65536)
def x35H(k: Nat) -> Real:
    return mh((0.5),(0.5),(3.336),(3.336))
@table(65536)
def x36L(k: Nat) -> Real:
    return ml(x35L(k),x35H(k),(3.336),(3.336))
@table(65536)
def x36H(k: Nat) -> Real:
    return mh(x35L(k),x35H(k),(3.336),(3.336))
@table(65536)
def x37L(k: Nat) -> Real:
    return ml(x36L(k),x36H(k),roL(k),roH(k))
@table(65536)
def x37H(k: Nat) -> Real:
    return mh(x36L(k),x36H(k),roL(k),roH(k))
@table(65536)
def x38L(k: Nat) -> Real:
    return ml(x37L(k),x37H(k),uL(k),uH(k))
@table(65536)
def x38H(k: Nat) -> Real:
    return mh(x37L(k),x37H(k),uL(k),uH(k))
@table(65536)
def x39L(k: Nat) -> Real:
    return ml(x38L(k),x38H(k),EL(k),EH(k))
@table(65536)
def x39H(k: Nat) -> Real:
    return mh(x38L(k),x38H(k),EL(k),EH(k))
@table(65536)
def CL(k: Nat) -> Real:
    return (x34L(k)-x39H(k))
@table(65536)
def CH(k: Nat) -> Real:
    return (x34H(k)-x39L(k))
@table(65536)
def x40L(k: Nat) -> Real:
    return ml((0.5),(0.5),(3.336),(3.336))
@table(65536)
def x40H(k: Nat) -> Real:
    return mh((0.5),(0.5),(3.336),(3.336))
@table(65536)
def x41L(k: Nat) -> Real:
    return ml(x40L(k),x40H(k),HL(k),HH(k))
@table(65536)
def x41H(k: Nat) -> Real:
    return mh(x40L(k),x40H(k),HL(k),HH(k))
@table(65536)
def KL(k: Nat) -> Real:
    return (H1L(k)-x41H(k))
@table(65536)
def KH(k: Nat) -> Real:
    return (H1H(k)-x41L(k))
@table(65536)
def x42L(k: Nat) -> Real:
    return ml((0.026),(0.026),uL(k),uH(k))
@table(65536)
def x42H(k: Nat) -> Real:
    return mh((0.026),(0.026),uL(k),uH(k))
@table(65536)
def deL(k: Nat) -> Real:
    return (1/max((vH(k)+x42H(k)),0.01))
@table(65536)
def deH(k: Nat) -> Real:
    return (1/max((vL(k)+x42L(k)),0.01))
@table(65536)
def x43L(k: Nat) -> Real:
    return ml(uL(k),uH(k),deL(k),deH(k))
@table(65536)
def x43H(k: Nat) -> Real:
    return mh(uL(k),uH(k),deL(k),deH(k))
@table(65536)
def n2L(k: Nat) -> Real:
    return x43L(k)
@table(65536)
def n2H(k: Nat) -> Real:
    return x43H(k)
@table(65536)
def nL(k: Nat) -> Real:
    return sqrt(n2L(k))
@table(65536)
def nH(k: Nat) -> Real:
    return sqrt(n2H(k))
@table(65536)
def x44L(k: Nat) -> Real:
    return ml(roL(k),roH(k),deL(k),deH(k))
@table(65536)
def x44H(k: Nat) -> Real:
    return mh(roL(k),roH(k),deL(k),deH(k))
@table(65536)
def taL(k: Nat) -> Real:
    return x44L(k)
@table(65536)
def taH(k: Nat) -> Real:
    return x44H(k)
@table(65536)
def x45L(k: Nat) -> Real:
    return ml((3.529),(3.529),HL(k),HH(k))
@table(65536)
def x45H(k: Nat) -> Real:
    return mh((3.529),(3.529),HL(k),HH(k))
@table(65536)
def x46L(k: Nat) -> Real:
    return ml(x45L(k),x45H(k),nL(k),nH(k))
@table(65536)
def x46H(k: Nat) -> Real:
    return mh(x45L(k),x45H(k),nL(k),nH(k))
@table(65536)
def g2L(k: Nat) -> Real:
    return (real(1)+x46L(k))
@table(65536)
def g2H(k: Nat) -> Real:
    return (real(1)+x46H(k))
@table(65536)
def x47L(k: Nat) -> Real:
    return ml((0.5),(0.5),HL(k),HH(k))
@table(65536)
def x47H(k: Nat) -> Real:
    return mh((0.5),(0.5),HL(k),HH(k))
@table(65536)
def x48L(k: Nat) -> Real:
    return ml(x47L(k),x47H(k),n2L(k),n2H(k))
@table(65536)
def x48H(k: Nat) -> Real:
    return mh(x47L(k),x47H(k),n2L(k),n2H(k))
@table(65536)
def F1L(k: Nat) -> Real:
    return (H1L(k)-x48H(k))
@table(65536)
def F1H(k: Nat) -> Real:
    return (H1H(k)-x48L(k))
@table(65536)
def x49L(k: Nat) -> Real:
    return ml((3.529),(3.529),suL(k),suH(k))
@table(65536)
def x49H(k: Nat) -> Real:
    return mh((3.529),(3.529),suL(k),suH(k))
@table(65536)
def x50L(k: Nat) -> Real:
    return ml(x49L(k),x49H(k),((CL(k)+KL(k))-(0.001)),((CH(k)+KH(k))-(0.001)))
@table(65536)
def x50H(k: Nat) -> Real:
    return mh(x49L(k),x49H(k),((CL(k)+KL(k))-(0.001)),((CH(k)+KH(k))-(0.001)))
@table(65536)
def x51L(k: Nat) -> Real:
    return ml((3.529),(3.529),nL(k),nH(k))
@table(65536)
def x51H(k: Nat) -> Real:
    return mh((3.529),(3.529),nL(k),nH(k))
@table(65536)
def x52L(k: Nat) -> Real:
    return ml(taL(k),taH(k),KL(k),KH(k))
@table(65536)
def x52H(k: Nat) -> Real:
    return mh(taL(k),taH(k),KL(k),KH(k))
@table(65536)
def x53L(k: Nat) -> Real:
    return ml((0.75),(0.75),HL(k),HH(k))
@table(65536)
def x53H(k: Nat) -> Real:
    return mh((0.75),(0.75),HL(k),HH(k))
@table(65536)
def x54L(k: Nat) -> Real:
    return ml(x53L(k),x53H(k),n2L(k),n2H(k))
@table(65536)
def x54H(k: Nat) -> Real:
    return mh(x53L(k),x53H(k),n2L(k),n2H(k))
@table(65536)
def x55L(k: Nat) -> Real:
    return ml(x54L(k),x54H(k),(real(1)-taH(k)),(real(1)-taL(k)))
@table(65536)
def x55H(k: Nat) -> Real:
    return mh(x54L(k),x54H(k),(real(1)-taH(k)),(real(1)-taL(k)))
@table(65536)
def x56L(k: Nat) -> Real:
    return ml(x51L(k),x51H(k),((CL(k)+x52L(k))+x55L(k)),((CH(k)+x52H(k))+x55H(k)))
@table(65536)
def x56H(k: Nat) -> Real:
    return mh(x51L(k),x51H(k),((CL(k)+x52L(k))+x55L(k)),((CH(k)+x52H(k))+x55H(k)))
@table(65536)
def x57L(k: Nat) -> Real:
    return ml((0.5),(0.5),(3.529),(3.529))
@table(65536)
def x57H(k: Nat) -> Real:
    return mh((0.5),(0.5),(3.529),(3.529))
@table(65536)
def x58L(k: Nat) -> Real:
    return ml(x57L(k),x57H(k),(3.529),(3.529))
@table(65536)
def x58H(k: Nat) -> Real:
    return mh(x57L(k),x57H(k),(3.529),(3.529))
@table(65536)
def x59L(k: Nat) -> Real:
    return ml(x58L(k),x58H(k),taL(k),taH(k))
@table(65536)
def x59H(k: Nat) -> Real:
    return mh(x58L(k),x58H(k),taL(k),taH(k))
@table(65536)
def x60L(k: Nat) -> Real:
    return ml(x59L(k),x59H(k),F1L(k),F1H(k))
@table(65536)
def x60H(k: Nat) -> Real:
    return mh(x59L(k),x59H(k),F1L(k),F1H(k))
@table(65536)
def x61L(k: Nat) -> Real:
    return ml(x60L(k),x60H(k),F1L(k),F1H(k))
@table(65536)
def x61H(k: Nat) -> Real:
    return mh(x60L(k),x60H(k),F1L(k),F1H(k))
@table(65536)
def x62L(k: Nat) -> Real:
    return ml(x61L(k),x61H(k),(1/max(g2H(k),0.01)),(1/max(g2L(k),0.01)))
@table(65536)
def x62H(k: Nat) -> Real:
    return mh(x61L(k),x61H(k),(1/max(g2H(k),0.01)),(1/max(g2L(k),0.01)))
@table(65536)
def x63L(k: Nat) -> Real:
    return ml(wL(k),wH(k),(x56L(k)+x62L(k)),(x56H(k)+x62H(k)))
@table(65536)
def x63H(k: Nat) -> Real:
    return mh(wL(k),wH(k),(x56L(k)+x62L(k)),(x56H(k)+x62H(k)))
@table(65536)
def wqL(k: Nat) -> Real:
    return (x50L(k)-x63H(k))
@table(65536)
def wqH(k: Nat) -> Real:
    return (x50H(k)-x63L(k))
@table(65536)
def x64L(k: Nat) -> Real:
    return ml(wL(k),wH(k),g2L(k),g2H(k))
@table(65536)
def x64H(k: Nat) -> Real:
    return mh(wL(k),wH(k),g2L(k),g2H(k))
@table(65536)
def wgL(k: Nat) -> Real:
    return x64L(k)
@table(65536)
def wgH(k: Nat) -> Real:
    return x64H(k)
@table(65536)
def x65L(k: Nat) -> Real:
    return ml((3.529),(3.529),HL(k),HH(k))
@table(65536)
def x65H(k: Nat) -> Real:
    return mh((3.529),(3.529),HL(k),HH(k))
@table(65536)
def x66L(k: Nat) -> Real:
    return ml(x65L(k),x65H(k),suL(k),suH(k))
@table(65536)
def x66H(k: Nat) -> Real:
    return mh(x65L(k),x65H(k),suL(k),suH(k))
@table(65536)
def wfL(k: Nat) -> Real:
    return x66L(k)
@table(65536)
def wfH(k: Nat) -> Real:
    return x66H(k)
@table(65536)
def x67L(k: Nat) -> Real:
    return ml((0.75),(0.75),uL(k),uH(k))
@table(65536)
def x67H(k: Nat) -> Real:
    return mh((0.75),(0.75),uL(k),uH(k))
@table(65536)
def x68L(k: Nat) -> Real:
    return ml(x67L(k),x67H(k),(real(2)+P0L(k)),(real(2)+P0H(k)))
@table(65536)
def x68H(k: Nat) -> Real:
    return mh(x67L(k),x67H(k),(real(2)+P0L(k)),(real(2)+P0H(k)))
@table(65536)
def Q1L(k: Nat) -> Real:
    return ((real(0)-KH(k))-x68H(k))
@table(65536)
def Q1H(k: Nat) -> Real:
    return ((real(0)-KL(k))-x68L(k))
def lhs(i: Nat, j: Nat, k: Nat, a: Real, b: Real) -> Real:
    return ml(wL(k),wH(k),a,a)+ml(wfL(k),wfH(k),b,b)+3.246152*ml(jl(i,j),jh(i,j),wqL(k),wqH(k))
@table(736,1312)
def aM(i: Nat, j: Nat) -> Real:
    return low(i,j,vl(54,i,j)-mu(54))
@table(736,1312)
def bM(i: Nat, j: Nat) -> Real:
    return low(i,j,Sc(i,j))
def ww(t: Real) -> Real:
    return sqrt(t/(1+t))
assert all(-100<=Q1L(k) and (0<=Q1L(k) or 100<=k) for k in range(65536)) and 1<=-mu(54)-slf(63) and 0<=0.9*wL(65536-1)-0.01*wfH(65536-1)+wqL(65536-1) and all(wL(b0(i,j))<=ww(1.274**2*(xi(i)**2+e2l(j)-1)) and ww(1.274**2*(xi(i+1)**2+e2h(j)-1)+0.000000000001)<wL(b0(i,j)+bn(i,j)) and all(g2H(b0(i,j)+k)<=gM(i,j) and mh(wgL(b0(i,j)+k),wgH(b0(i,j)+k),cM(i,j),cM(i,j))<=lhs(i,j,b0(i,j)+k,aM(i,j),bM(i,j)) for k in range(bn(i,j))) and (i<640 or 0<=cM(i,j)) and 0<gM(i,j) for i in range(736) for j in range(1312))
def LvA() -> Real: ...
def LsA() -> Real: ...
def pxA(i: Nat) -> Real: ...
def pyA(i: Nat) -> Real: ...
def exA(k: Nat, i: Nat) -> Real: ...
def aaA(k: Nat) -> Real: ...
def beA(a: Nat) -> Real: ...
def VVA(p: Nat, m: Nat, r: Nat, a: Nat) -> Real: ...
def co(l: Nat, n: Nat) -> Real: ...
@table(8,1312)
def eyA(l: Nat, j: Nat) -> Real:
    return sum(co(l,n)*(et(j+1)-et(j))*((et(j)+et(j+1))/2)**n for n in range(8))
@table(15,1312)
def pw(n: Nat, j: Nat) -> Real:
    return (et(j+1)-et(j))*((et(j)+et(j+1))/2)**n
def dfxA(i: Nat) -> Real:
    return 1*(xi(i)**2-1)-pxA(i)
@table(640-1)
def kaxA(i: Nat) -> Real:
    return 2*pxA(i+1)/(xi(i+2)-xi(i))
def TxA(i: Nat, j: Nat) -> Real:
    return ((kaxA(i) if i+1<640 else 0)+(kaxA(i-1) if 0<i else 0) if i==j else 0)-(2*kaxA(i) if j==i+1 else 0)
def dfyA(i: Nat) -> Real:
    return (-1)*(et(i)**2-1)-pyA(i)
@table(1312-1)
def kayA(i: Nat) -> Real:
    return 2*pyA(i+1)/(et(i+2)-et(i))
def TyA(i: Nat, j: Nat) -> Real:
    return ((kayA(i) if i+1<1312 else 0)+(kayA(i-1) if 0<i else 0) if i==j else 0)-(2*kayA(i) if j==i+1 else 0)
@table(8,8,1312)
def ggA(l: Nat, n: Nat, j: Nat) -> Real:
    return eyA(l,j)*eyA(n,j)
@table(640,1312)
def OdA(i: Nat, j: Nat) -> Real:
    return ar(i,j)**2/(om(i,j)*1)
@table(640,8,8)
def Om1A(i: Nat, l: Nat, n: Nat) -> Real:
    return sum(ggA(l,n,j)/OdA(i,j) for j in range(1312)) if l<=n else 0
@table(8*8,8*8)
def OmA(a: Nat, b: Nat) -> Real:
    return sum(exA(a//8,i)*exA(b//8,i)*Om1A(i,min(a%8,b%8),max(a%8,b%8)) for i in range(640))
@table(3,640,1312)
def dmA(m: Nat, i: Nat, j: Nat) -> Real:
    return LsA()+real(m)**2*dd(i,j)
@table(640,54,3,15)
def Mo(i: Nat, p: Nat, m: Nat, n: Nat) -> Real:
    return sum(pw(n,j)/(cT(p,i,j)+dmA(m,i,j)) for j in range(1312))/(xi(i+1)-xi(i))
@table(640,54,3,8,8)
def MM1A(i: Nat, p: Nat, m: Nat, l: Nat, n: Nat) -> Real:
    return sum(co(l,u)*co(n,v)*Mo(i,p,m,u+v) for u in range(8) for v in range(8)) if l<=n else 0
@table(8*8,54,3,8*8)
def MMA(a: Nat, p: Nat, m: Nat, b: Nat) -> Real:
    return sum(exA(a//8,i)*exA(b//8,i)*MM1A(i,p,m,min(a%8,b%8),max(a%8,b%8)) for i in range(640))
def NNA(p: Nat, m: Nat, a: Nat, b: Nat) -> Real:
    return (beA(a) if a==b else 0)-sum(VVA(p,m,r,a)*VVA(p,m,r,b) for r in range(6))
@table(54,3,6,8*8)
def MVA(p: Nat, m: Nat, r: Nat, a: Nat) -> Real:
    return sum(MMA(a,p,m,b)*VVA(p,m,r,b) for b in range(8*8))
def MNA(p: Nat, m: Nat, a: Nat, b: Nat) -> Real:
    return MMA(a,p,m,b)*beA(b)-sum(MVA(p,m,r,a)*VVA(p,m,r,b) for r in range(6))
@table(54,3,6,8*8)
def VMA(p: Nat, m: Nat, r: Nat, b: Nat) -> Real:
    return sum(VVA(p,m,r,a)*MNA(p,m,a,b) for a in range(8*8))
def trA(p: Nat, m: Nat) -> Real:
    return sum(VVA(p,m,r,a)*OmA(a,b)*VVA(p,m,r,b) for r in range(6) for a in range(8*8) for b in range(8*8))
assert 0<=LvA() and 0<=LsA() and all(0<=pxA(i) and 0<=dfxA(i) for i in range(640+1)) and all((LvA()+1)*(xi(i+1)-xi(i))**2<=dfxA(i)+dfxA(i+1)+2*min(dfxA(i),dfxA(i+1)) for i in range(640)) and all(0<=pyA(i) and 0<=dfyA(i) for i in range(1312+1)) and all((LvA()+(-1))*(et(i+1)-et(i))**2<=dfyA(i)+dfyA(i+1)+2*min(dfyA(i),dfyA(i+1)) for i in range(1312)) and psd(640,lambda i,j: TxA(i,j)+sum(aaA(k)*exA(k,i)*exA(k,j) for k in range(8))-(LsA()*(xi(i+1)-xi(i)) if i==j else 0)) and psd(640,lambda i,j: (xi(i+1)-xi(i) if i==j else 0)-sum(exA(k,i)*exA(k,j) for k in range(8))) and all(psd(1312,lambda i,j: TyA(i,j)+sum(beA(k*8+l)*eyA(l,i)*eyA(l,j) for l in range(8))-(aaA(k)*(et(i+1)-et(i)) if i==j else 0)) for k in range(8))
assert all(all(0<=cT(p,i,j)+LvA() for i in range(640) for j in range(1312)) and all(VVA(p,2,r,a)==0 for r in range(6) for a in range(8*8)) and all(all(0<cT(p,i,j)+dmA(m,i,j) for i in range(640) for j in range(1312)) and psd(8*8,lambda a,b: NNA(p,m,a,b)-(beA(a)*MNA(p,m,a,b)-sum(VVA(p,m,r,a)*VMA(p,m,r,b) for r in range(6)))) for m in range(3)) for p in range(54))
def LvB() -> Real: ...
def LsB() -> Real: ...
def pxB(i: Nat) -> Real: ...
def pyB(i: Nat) -> Real: ...
def exB(k: Nat, i: Nat) -> Real: ...
def aaB(k: Nat) -> Real: ...
def beB(a: Nat) -> Real: ...
def VVB(p: Nat, m: Nat, r: Nat, a: Nat) -> Real: ...
def eyB(k: Nat, i: Nat) -> Real: ...
def dfxB(i: Nat) -> Real:
    return 1*(xi(i)**2-1)-pxB(i)
@table(640-1)
def kaxB(i: Nat) -> Real:
    return 2*pxB(i+1)/(xi(i+2)-xi(i))
def TxB(i: Nat, j: Nat) -> Real:
    return ((kaxB(i) if i+1<640 else 0)+(kaxB(i-1) if 0<i else 0) if i==j else 0)-(2*kaxB(i) if j==i+1 else 0)
def dfyB(i: Nat) -> Real:
    return (-1)*(et(i)**2-1)-pyB(i)
@table(1312-1)
def kayB(i: Nat) -> Real:
    return 2*pyB(i+1)/(et(i+2)-et(i))
def TyB(i: Nat, j: Nat) -> Real:
    return ((kayB(i) if i+1<1312 else 0)+(kayB(i-1) if 0<i else 0) if i==j else 0)-(2*kayB(i) if j==i+1 else 0)
@table(24,24,1312)
def ggB(l: Nat, n: Nat, j: Nat) -> Real:
    return eyB(l,j)*eyB(n,j)
@table(640,1312)
def OdB(i: Nat, j: Nat) -> Real:
    return ar(i,j)**2/(om(i,j)*gM(i,j))
@table(640,24,24)
def Om1B(i: Nat, l: Nat, n: Nat) -> Real:
    return sum(ggB(l,n,j)/OdB(i,j) for j in range(1312)) if l<=n else 0
@table(20*24,20*24)
def OmB(a: Nat, b: Nat) -> Real:
    return sum(exB(a//24,i)*exB(b//24,i)*Om1B(i,min(a%24,b%24),max(a%24,b%24)) for i in range(640))
@table(3,640,1312)
def dmB(m: Nat, i: Nat, j: Nat) -> Real:
    return LsB()+real(m)**2*dd(i,j)
@table(640,1,3,24,24)
def MM1B(i: Nat, p: Nat, m: Nat, l: Nat, n: Nat) -> Real:
    return sum(ggB(l,n,j)/(ar(i,j)*(cM(i,j)+dmB(m,i,j))) for j in range(1312)) if l<=n else 0
@table(20*24,1,3,20*24)
def MMB(a: Nat, p: Nat, m: Nat, b: Nat) -> Real:
    return sum(exB(a//24,i)*exB(b//24,i)*MM1B(i,p,m,min(a%24,b%24),max(a%24,b%24)) for i in range(640))
def NNB(p: Nat, m: Nat, a: Nat, b: Nat) -> Real:
    return (beB(a) if a==b else 0)-sum(VVB(p,m,r,a)*VVB(p,m,r,b) for r in range(6))
@table(1,3,6,20*24)
def MVB(p: Nat, m: Nat, r: Nat, a: Nat) -> Real:
    return sum(MMB(a,p,m,b)*VVB(p,m,r,b) for b in range(20*24))
def MNB(p: Nat, m: Nat, a: Nat, b: Nat) -> Real:
    return MMB(a,p,m,b)*beB(b)-sum(MVB(p,m,r,a)*VVB(p,m,r,b) for r in range(6))
@table(1,3,6,20*24)
def VMB(p: Nat, m: Nat, r: Nat, b: Nat) -> Real:
    return sum(VVB(p,m,r,a)*MNB(p,m,a,b) for a in range(20*24))
def trB(p: Nat, m: Nat) -> Real:
    return sum(VVB(p,m,r,a)*OmB(a,b)*VVB(p,m,r,b) for r in range(6) for a in range(20*24) for b in range(20*24))
assert 0<=LvB() and 0<=LsB() and all(0<=pxB(i) and 0<=dfxB(i) for i in range(640+1)) and all((LvB()+1)*(xi(i+1)-xi(i))**2<=dfxB(i)+dfxB(i+1)+2*min(dfxB(i),dfxB(i+1)) for i in range(640)) and all(0<=pyB(i) and 0<=dfyB(i) for i in range(1312+1)) and all((LvB()+(-1))*(et(i+1)-et(i))**2<=dfyB(i)+dfyB(i+1)+2*min(dfyB(i),dfyB(i+1)) for i in range(1312)) and psd(640,lambda i,j: TxB(i,j)+sum(aaB(k)*exB(k,i)*exB(k,j) for k in range(20))-(LsB()*(xi(i+1)-xi(i)) if i==j else 0)) and psd(640,lambda i,j: (xi(i+1)-xi(i) if i==j else 0)-sum(exB(k,i)*exB(k,j) for k in range(20))) and all(psd(1312,lambda i,j: TyB(i,j)+sum(beB(k*24+l)*eyB(l,i)*eyB(l,j) for l in range(24))-(aaB(k)*(et(i+1)-et(i)) if i==j else 0)) for k in range(20))
assert all(all(0<=cM(i,j)+LvB() for i in range(640) for j in range(1312)) and all(VVB(p,2,r,a)==0 for r in range(6) for a in range(20*24)) and all(all(0<cM(i,j)+dmB(m,i,j) for i in range(640) for j in range(1312)) and psd(20*24,lambda a,b: NNB(p,m,a,b)-(beB(a)*MNB(p,m,a,b)-sum(VVB(p,m,r,a)*VMB(p,m,r,b) for r in range(6)))) for m in range(3)) for p in range(1))
assert all(qq(p)*SH(p)<=88.3199+9*mu(p)-DD(p)-(trA(p,0)+2*trA(p,1))/1.274**2 for p in range(54))
assert show((-88.3199+DD(54)-10*mu(54)+(trB(0,0)+2*trB(0,1))/1.274**2)/(pi*3.529))<3.648811
assert all(zn(9+(8-k))==-zn(k) and dl(9+(8-k))==dl(k) for k in range(9))
```

The certificate's arrays, by value or by size: bA: 55 × 3; bt: 55; bC: 5 × 55; xi: 737; et: 1313; cz = [1.274, 2.0, -1.274, -2.0, 0.0]; gt = [0.06, 0.2, 1.2, 1.0, 3.0, 0.06, 0.2, 1.2, 1.0, 3.0, 1.0]; ts: 64; dg: 8000; sc: 55 × 11; mu: 55; gc = [0, 0, 0, 1, 1, 2, 2, 2, 3, 3, 4]; db: 5 × 736 × 1312; ti: 55 × 92 × 164; sn = [0.125, 0.235, 0.36, 0.52, 0.79, 1.15]; zn = [-1.5, -1.17, -0.95, -0.76, -0.59, -0.44, -0.305, -0.18, -0.06, 0.06, 0.18, 0.305, 0.44, 0.59, 0.76, 0.95, 1.17, 1.5]; dl: 18; qq: 54; SH: 54; Sc: 736 × 1312; cM: 736 × 1312; gM: 736 × 1312; si: 736 × 1312; b0: 736 × 1312; bn: 736 × 1312; VVA: 54 × 3 × 6 × 64; co: 8 × 8; VVB: 1 × 3 × 6 × 480; LvA = 42.0; pxA: 641; exA: 8 × 640; pyA: 1313; eyA: 8 × 1312; LsA = 70.99169552224689; aaA: 8; beA: 64; LvB = 108.7841796875; pxB: 641; exB: 20 × 640; pyB: 1313; eyB: 24 × 1312; LsB = 598.6617958658235; aaB: 20; beB: 480.

The calls to `show` printed:

```text
[-88.31999912425385873548933 +/- 4.21e-7]
[3.648808884974948177739099 +/- 2.92e-15]
```

## Proof

Comments that start with `-->` or `/->` are Lean's own output: what is new in the first goal and its hypotheses before the next tactic, apart from very long entries. In them, … is a subterm that hasn't changed since that goal or hypothesis was last shown.

```lean
open MeasureTheory Finset Numerics
noncomputable section Main
abbrev Cf (n : ℕ) := Fin n → Space
def ee (k : Fin 3) : Space := EuclideanSpace.single k 1
def d1 (φ : Space → ℝ) (k : Fin 3) (y : Space) : ℝ := fderiv ℝ φ y (ee k)
def dN {n} (ψ : Cf n → ℝ) (i : Fin n) (k : Fin 3) (x : Cf n) : ℝ := fderiv ℝ ψ x (Pi.single i (ee k))
section
variable {X : Type} [NormedAddCommGroup X] [NormedSpace ℝ X]
structure Test (φ : X → ℝ) : Prop where
  s : ContDiff ℝ (⊤:ℕ∞) φ
  k : HasCompactSupport φ
lemma Test.c {φ : X → ℝ} (h : Test φ) : Continuous φ := h.s.continuous
lemma Test.d {φ : X → ℝ} (h : Test φ) : Differentiable ℝ φ := h.s.differentiable (by simp)
lemma Test.f {φ : X → ℝ} (h : Test φ) : Continuous (fderiv ℝ φ) := h.s.continuous_fderiv (by simp)
lemma Test.mul {φ g : X → ℝ} (h : Test φ) (hg : ContDiff ℝ (⊤:ℕ∞) g) : Test fun x => g x * φ x := ⟨hg.mul h.s, h.k.mul_left⟩
lemma Test.add {φ g : X → ℝ} (h : Test φ) (hg : Test g) : Test fun x => φ x + g x := ⟨h.s.add hg.s, h.k.add hg.k⟩
lemma Test.cs {φ F : X → ℝ} (h : Test φ) (H : ∀ x, φ x = 0 → fderiv ℝ φ x = 0 → F x = 0) : HasCompactSupport F :=
  HasCompactSupport.intro h.k fun x hx => H x (image_eq_zero_of_notMem_tsupport hx) (fderiv_of_notMem_tsupport ℝ hx)
variable [MeasureSpace X] [BorelSpace X] [IsFiniteMeasureOnCompacts (volume : Measure X)]
lemma Test.int {φ F : X → ℝ} (h : Test φ) (c : Continuous F) (H : ∀ x, φ x = 0 → fderiv ℝ φ x = 0 → F x = 0) : Integrable F :=
  c.integrable_of_hasCompactSupport (h.cs H)
def Pot (V : X → ℝ) := ∀ G : X → ℝ, Continuous G → HasCompactSupport G → Integrable fun x => V x * G x
lemma Pot.add {V W : X → ℝ} (a : Pot V) (b : Pot W) : Pot fun x => V x + W x := fun G c k => by
  --> ⊢ Integrable (fun x => (fun x => V x + W x) x * G x) volume
  simp only [add_mul]; /-> ⊢ Integrable (fun x => V x * G x + W x * G x) volume -/ exact (a G c k).add (b G c k)
lemma Pot.mul {V W : X → ℝ} (a : Pot V) (b : Continuous W) : Pot fun x => W x * V x := fun G c k =>
  (a (fun x => W x * G x) (b.mul c) k.mul_left).congr (.of_forall fun x => by ring)
lemma Pot.sum {n} {V : Fin n → X → ℝ} (a : ∀ i, Pot (V i)) : Pot fun x => ∑ i, V i x := fun G c k => by
  --> ⊢ Integrable (fun x => (fun x => ∑ i, V i x) x * G x) volume
  simp only [sum_mul]; /-> ⊢ Integrable (fun x => ∑ i, V i x * G x) volume -/ exact integrable_finsetSum _ fun i _ => a i G c k
lemma Pot.cont {V : X → ℝ} (a : Continuous V) : Pot V := fun G c k => (a.mul c).integrable_of_hasCompactSupport k.mul_left
lemma Pot.bdd {V : X → ℝ} (a : Measurable V) {C} (b : ∀ x, |V x| ≤ C) : Pot V := fun G c k =>
  (c.integrable_of_hasCompactSupport k).bdd_mul a.aestronglyMeasurable (.of_forall b)
lemma Pot.sq {V φ : X → ℝ} (a : Pot V) (h : Test φ) : Integrable fun x => V x * φ x ^ 2 :=
  a _ (h.c.pow 2) (h.cs fun x a _ => by simp [a])
end
lemma cd1 {φ} (h : ContDiff ℝ (⊤:ℕ∞) φ) (k) : Continuous (d1 φ k) := (h.continuous_fderiv (by simp)).clm_apply continuous_const
lemma cdN {n} {φ : Cf n → ℝ} (h : ContDiff ℝ (⊤:ℕ∞) φ) (i k) : Continuous (dN φ i k) := (h.continuous_fderiv (by simp)).clm_apply continuous_const
macro "tint " h:term : tactic => `(tactic| exact Test.int $h (by fun_prop) (fun x a b => by simp [d1, dN, a, b]))
lemma icongr {X} [MeasurableSpace X] {μ : Measure X} {f g : X → ℝ} (h : ∀ x, f x = g x) : ∫ x, f x ∂μ = ∫ x, g x ∂μ := by simp only [h]
lemma MeasureTheory.Integrable.cg {X} [MeasurableSpace X] {μ : Measure X} {f g : X → ℝ} (H : Integrable f μ) (h : ∀ x, f x = g x) : Integrable g μ := H.congr (.of_forall h)
section
variable {n : ℕ}
def ins (i : Fin (n+1)) (y : Space) (z : Cf n) : Cf (n+1) := Fin.insertNth (α := fun _ => Space) i y z
def rem (i : Fin (n+1)) (x : Cf (n+1)) : Cf n := fun j => x (i.succAbove j)
@[simp] lemma ins_s (i y) (z : Cf n) : ins i y z i = y := by simp [ins]
@[simp] lemma ins_a (i y j) (z : Cf n) : ins i y z (i.succAbove j) = z j := by simp [ins]
@[simp] lemma rem_ins (i y) (z : Cf n) : rem i (ins i y z) = z := by funext j; simp [rem]
lemma cf_ext (i : Fin (n+1)) {x y : Cf (n+1)} (a : x i = y i) (b : ∀ j, x (i.succAbove j) = y (i.succAbove j)) : x = y :=
  funext ((Fin.forall_iff_succAbove i).2 ⟨a,b⟩)
lemma ins_rem (i y) (x : Cf (n+1)) : ins i y (rem i x) = Function.update x i y := cf_ext i (by simp) (by simp [rem])
lemma ins_cd (i : Fin (n+1)) : ContDiff ℝ (⊤:ℕ∞) fun p : Space × Cf n => ins i p.1 p.2 := by
  rw [contDiff_pi, Fin.forall_iff_succAbove i]; simp only [ins_s, ins_a]; exact ⟨by fun_prop, fun j => by fun_prop⟩
@[fun_prop] lemma ins_c (i : Fin (n+1)) : Continuous fun p : Space × Cf n => ins i p.1 p.2 := (ins_cd i).continuous
@[fun_prop] lemma rem_c (i : Fin (n+1)) : Continuous (rem i) := by unfold rem; fun_prop
lemma ins_int (i : Fin (n+1)) (F : Cf (n+1) → ℝ) : Integrable (fun p : Space × Cf n => F (ins i p.1 p.2)) (volume.prod volume) ↔ Integrable F := …  -- left out, as it's much like another proof
lemma ins_eq (i : Fin (n+1)) (F : Cf (n+1) → ℝ) : ∫ p : Space × Cf n, F (ins i p.1 p.2) ∂(volume.prod volume) = ∫ x, F x :=
  (volume_preserving_piFinSuccAbove (fun _ => Space) i).symm.integral_comp' F
lemma fubz (i : Fin (n+1)) {F : Cf (n+1) → ℝ} (h : Integrable F) : ∫ x, F x = ∫ z, ∫ y, F (ins i y z) := by
  rw [← ins_eq i, integral_prod_symm _ ((ins_int i F).2 h)]
lemma fuby (i : Fin (n+1)) {F : Cf (n+1) → ℝ} (h : Integrable F) : ∫ x, F x = ∫ y, ∫ z, F (ins i y z) := by
  rw [← ins_eq i, integral_prod _ ((ins_int i F).2 h)]
lemma Test.sy {ψ : Cf (n+1) → ℝ} (h : Test ψ) (i z) : Test fun y => ψ (ins i y z) :=
  ⟨h.s.comp ((ins_cd i).comp (contDiff_id.prodMk contDiff_const)), .intro (h.k.image (continuous_apply i)) fun y hy =>
    image_eq_zero_of_notMem_tsupport (f := ψ) fun m => hy ⟨_, m, by simp⟩⟩
lemma Test.sz {ψ : Cf (n+1) → ℝ} (h : Test ψ) (i y) : Test fun z => ψ (ins i y z) :=
  ⟨h.s.comp ((ins_cd i).comp (contDiff_const.prodMk contDiff_id)), .intro (h.k.image (rem_c i)) fun y hy =>
    image_eq_zero_of_notMem_tsupport (f := ψ) fun m => hy ⟨_, m, by simp⟩⟩
lemma d_sy {ψ : Cf (n+1) → ℝ} (h : Test ψ) (i z k y) : d1 (fun y => ψ (ins i y z)) k y = dN ψ i k (ins i y z) := by
  unfold d1 dN
  --> ⊢ (fderiv ℝ (fun y => ψ (ins i y z)) y) (ee k) = (fderiv ℝ ψ (ins i y z)) (Pi.single i (ee k))
  rw [← (h.d _).lineDeriv_eq_fderiv, ← ((h.sy i z).d _).lineDeriv_eq_fderiv]
  --> ⊢ lineDeriv ℝ (fun y => ψ (ins i y z)) y (ee k) = lineDeriv ℝ ψ (ins i y z) (Pi.single i (ee k))
  unfold lineDeriv; congr 1; funext t; /-> t : ℝ  ⊢ (fun y => ψ (ins i y z)) (y + t • ee k) = ψ (ins i y z + t • Pi.single i (ee k)) -/ exact congrArg ψ (cf_ext i (by simp) (by simp))
lemma d_sz {ψ : Cf (n+1) → ℝ} (h : Test ψ) (i z j k y) : dN (fun z => ψ (ins i y z)) j k z = dN ψ (i.succAbove j) k (ins i y z) := by
  unfold dN
  --> ⊢ (fderiv ℝ (fun z => ψ (ins i y z)) z) (Pi.single j (ee k)) = (fderiv ℝ ψ (ins i y z)) (Pi.single (i.succAbove j) (ee k))
  rw [← (h.d _).lineDeriv_eq_fderiv, ← ((h.sz i y).d _).lineDeriv_eq_fderiv]
  --> ⊢ lineDeriv ℝ (fun z => ψ (ins i y z)) z (Pi.single j (ee k)) = lineDeriv ℝ ψ (ins i y z) (Pi.single (i.succAbove j) (ee k))
  unfold lineDeriv; congr 1; funext t; /-> t : ℝ  ⊢ (fun z => ψ (ins i y z)) (z + t • Pi.single j (ee k)) = ψ (ins i y z + t • Pi.single (i.succAbove j) (ee k)) -/ exact congrArg ψ (cf_ext i (by simp) (by simp [Pi.single_apply]))
lemma tens_cs (i : Fin (n+1)) {v : Space → ℝ} {c : Cf n → ℝ} (a : HasCompactSupport v) (b : HasCompactSupport c) :
    HasCompactSupport fun x : Cf (n+1) => v (x i) * c (rem i x) := by
  refine .intro ((IsCompact.prod a b).image (ins_c i)) fun x hx => ?_
  --> x : Cf (n + 1);  hx : x ∉ (fun p => ins i p.1 p.2) '' tsupport v ×ˢ tsupport c
  --> ⊢ v (x i) * c (rem i x) = 0
  by_contra H
  --> H : ¬v (x i) * c (rem i x) = 0  ⊢ False
  exact hx ⟨(x i, rem i x), ⟨subset_tsupport _ (left_ne_zero_of_mul H), subset_tsupport _ (right_ne_zero_of_mul H)⟩, by simp [ins_rem]⟩
lemma coul_split : ∃ k b : Space → ℝ, Integrable k ∧ Measurable k ∧ Measurable b ∧ (∀ y, |b y| ≤ 1) ∧ ∀ y, 1/‖y‖ = k y + b y := …  -- left out, as it's proved elsewhere
lemma pot1 (c : Space) : Pot fun y : Space => 1/‖y-c‖ := by
  obtain ⟨k,b,h1,-,h2,h3,h4⟩ := coul_split
  --> k b : Space → ℝ;  h1 : Integrable k volume;  h2 : Measurable b;  h3 : ∀ (y : Space), |b y| ≤ 1
  --> h4 : ∀ (y : Space), 1 / ‖y‖ = k y + b y
  simp only [h4]
  --> ⊢ Pot fun y => k (y - c) + b (y - c)
  refine Pot.add (fun G g s => ?_) (.bdd (by fun_prop) fun _ => h3 _)
  --> G : Space → ℝ;  g : Continuous G;  s : HasCompactSupport G
  --> ⊢ Integrable (fun x => k (x - c) * G x) volume
  obtain ⟨C,hC⟩ := s.exists_bound_of_continuous g
  --> C : ℝ;  hC : ∀ (x : Space), ‖G x‖ ≤ C
  exact (h1.comp_sub_right c).mul_bdd g.aestronglyMeasurable (.of_forall hC)
lemma potc (i : Fin (n+1)) (c : Cf n → Space) (hc : Continuous c) : Pot fun x : Cf (n+1) => 1/‖x i-c (rem i x)‖ := by
  obtain ⟨k,b,h1,h0,h2,h3,h4⟩ := coul_split
  --> k b : Space → ℝ;  h1 : Integrable k volume;  h0 : Measurable k;  h2 : Measurable b
  --> h3 : ∀ (y : Space), |b y| ≤ 1;  h4 : ∀ (y : Space), 1 / ‖y‖ = k y + b y
  simp only [h4]
  --> ⊢ Pot fun x => k (x i - c (rem i x)) + b (x i - c (rem i x))
  refine Pot.add (fun G g s => ?_) (.bdd (h2.comp (Continuous.measurable (by fun_prop))) fun _ => h3 _)
  --> G : Cf (n + 1) → ℝ;  g : Continuous G;  s : HasCompactSupport G
  --> ⊢ Integrable (fun x => k (x i - c (rem i x)) * G x) volume
  obtain ⟨C,hC⟩ := s.exists_bound_of_continuous g
  --> C : ℝ;  hC : ∀ (x : Cf (n + 1)), ‖G x‖ ≤ C
  have K := s.image (rem_c i)
  --> K : IsCompact (rem i '' tsupport G)
  let u := (rem i '' tsupport G).indicator fun _ => (1:ℝ)
  have hu : Integrable u := (integrable_indicator_iff K.measurableSet).2 (continuous_const.continuousOn.integrableOn_compact K)
  have mu : Measurable u := measurable_const.indicator K.measurableSet
  have : Integrable fun x : Cf (n+1) => k (x i - c (rem i x)) * u (rem i x) := by
    rw [← ins_int i]; simp only [ins_s, rem_ins]
    --> ⊢ Integrable (fun p => k (p.1 - c p.2) * u p.2) (volume.prod volume)
    rw [integrable_prod_iff' (Measurable.aestronglyMeasurable (by fun_prop))]
    --> ⊢ (∀ᵐ (y : Cf n), Integrable (fun x => k ((x, y).1 - c (x, y).2) * u (x, y).2) volume) ∧ Integrable (fun y => ∫ (x : Space), ‖k ((x, y).1 - c (x, y).2) * u (x, y).2‖) volume
    refine ⟨.of_forall fun z => (h1.comp_sub_right (c z)).mul_const (u z), ?_⟩
    --> ⊢ Integrable (fun y => ∫ (x : Space), ‖k ((x, y).1 - c (x, y).2) * u (x, y).2‖) volume
    simp only [norm_mul, integral_mul_const, integral_sub_right_eq_self (fun y => ‖k y‖)]
    --> ⊢ Integrable (fun y => (∫ (x : Space), ‖k x‖ ∂volume) * ‖u y‖) volume
    exact hu.norm.const_mul _
  refine (this.mul_bdd g.aestronglyMeasurable (.of_forall hC)).cg fun x => ?_
  --> x : Cf (n + 1)  ⊢ k (x i - c (rem i x)) * u (rem i x) * G x = k (x i - c (rem i x)) * G x
  by_cases h : G x = 0
  --> h : G x = 0
  · simp [h]
  --> h : ¬G x = 0
  · rw [show u (rem i x) = 1 from Set.indicator_of_mem (Set.mem_image_of_mem _ (subset_tsupport _ h)) _, mul_one]
lemma potN (i : Fin n) (c : Space) : Pot fun x : Cf n => 1/‖x i-c‖ := by
  cases n with
  --> i : Fin 0
  | zero => exact i.elim0
  --> i : Fin (n + 1)
  | succ n => exact potc i (fun _ => c) continuous_const
lemma potE (i j : Fin n) : Pot fun x : Cf n => 1/‖x i-x j‖ := by
  by_cases h : j = i
  --> h : j = i
  · simp only [h, sub_self]; /-> ⊢ Pot fun x => 1 / ‖0‖ -/ exact .cont continuous_const
  --> h : ¬j = i
  cases n with
  --> i j : Fin 0
  | zero => exact i.elim0
  --> i j : Fin (n + 1)
  | succ n => obtain ⟨j,rfl⟩ := Fin.exists_succAbove_eq h; /-> j : Fin n;  h : ¬i.succAbove j = i  ⊢ Pot fun x => 1 / ‖x i - x (i.succAbove j)‖ -/ exact potc i (fun z => z j) (by fun_prop)
lemma ae_c (i : Fin (n+1)) (c : Cf n → Space) (hc : Continuous c) : ∀ᵐ x : Cf (n+1), x i ≠ c (rem i x) := by
  have : ∀ᵐ p : Cf n × Space ∂(volume.prod volume), p.2 ≠ c p.1 :=
    (Measure.ae_prod_iff_ae_ae (isOpen_ne_fun (by fun_prop) (by fun_prop)).measurableSet).2 (.of_forall fun z => Measure.ae_ne _ (c z))
  exact (Measure.measurePreserving_swap.comp (volume_preserving_piFinSuccAbove (fun _ => Space) i)).quasiMeasurePreserving.ae this
lemma ae_inj : ∀ᵐ x : Cf (n+1), ∀ i j, j ≠ i → x i ≠ x j := by
  simp only [ae_all_iff]; intro i j h
  obtain ⟨j,rfl⟩ := Fin.exists_succAbove_eq h; exact ae_c i (fun z => z j) (by fun_prop)
def ax (z : ℝ) : Space := !₂[0,0,z]
def Vn (y : Space) : ℝ := -6*(1/‖y-ax (-1.274)‖+1/‖y-ax 1.274‖)
def Ve (x : Cf n) : ℝ := 1/2*∑ i, ∑ j, 1/‖x i-x j‖
def Vt (x : Cf n) : ℝ := ∑ i, Vn (x i) + Ve x
lemma pVn : Pot Vn := ((pot1 _).add (pot1 _)).mul continuous_const
lemma pVi (i : Fin n) : Pot fun x : Cf n => Vn (x i) := ((potN i _).add (potN i _)).mul continuous_const
lemma pVt : Pot (Vt (n := n)) := (Pot.sum pVi).add ((Pot.sum fun i => Pot.sum (potE i)).mul continuous_const)
lemma Vt_ins (i y) (z : Cf n) : Vt (ins i y z) = Vn y + Vt z + ∑ j, 1/‖z j-y‖ := by
  simp only [Vt, Ve, Fin.sum_univ_succAbove _ i, ins_s, ins_a, sum_add_distrib, sub_self, norm_zero, norm_sub_rev y]; /-> ⊢ Vn y + ∑ x, Vn (z x) + 1 / 2 * (1 / 0 + ∑ x, 1 / ‖z x - y‖ + (∑ x, 1 / ‖z x - y‖ + ∑ x, ∑ x_1, 1 / ‖z x - z x_1‖)) = Vn y + (∑ x, Vn (z x) + 1 / 2 * ∑ x, ∑ x_1, 1 / ‖z x - z x_1‖) + ∑ x, 1 / ‖z x - y‖ -/ ring
def en (V ψ : Cf n → ℝ) (x : Cf n) : ℝ := ∑ i, ∑ k, dN ψ i k x^2/2 + V x*ψ x^2
lemma en_int {V ψ : Cf n → ℝ} (p : Pot V) (h : Test ψ) : Integrable (en V ψ) := by
  have := cdN h.s
  --> this : ∀ (i : Fin n) (k : Fin 3), Continuous (dN ψ i k)
  exact Integrable.add (by tint h) (p.sq h)
def Anti (sp : Fin n → Bool) (ψ : Cf n → ℝ) := ∀ i j, i ≠ j → sp i = sp j → ∀ x, ψ (x ∘ Equiv.swap i j) = -ψ x
def Lower (sp : Fin n → Bool) (V : Cf n → ℝ) (E : ℝ) := ∀ ψ, Test ψ → Anti sp ψ → E*∫ x, ψ x^2 ≤ ∫ x, en V ψ x
lemma Anti.sz {sp} {ψ : Cf (n+1) → ℝ} (h : Anti sp ψ) (i : Fin (n+1)) (y) : Anti (fun j => sp (i.succAbove j)) fun z => ψ (ins i y z) := by
  intro a b ab s z
  refine Eq.trans (congrArg ψ (cf_ext i ?_ fun j => ?_)) (h (i.succAbove a) (i.succAbove b) (by simpa) s _)
  · simp [Equiv.swap_apply_def]
  · simp [Fin.succAbove_right_injective.swap_apply]
lemma contr {ψ : Cf (n+1) → ℝ} (h : Test ψ) {v : Space → ℝ} (hv : Test v) (i) :
    Continuous (fun z => ∫ y, v y*ψ (ins i y z)) ∧ HasCompactSupport (fun z => ∫ y, v y*ψ (ins i y z)) := by
  have := h.c; have := hv.c
  --> this✝ : Continuous ψ;  this : Continuous v
  constructor
  --> ⊢ Continuous fun z => ∫ (y : Space), v y * ψ (ins i y z)
  · rw [← continuousOn_univ]
    --> ⊢ ContinuousOn (fun z => ∫ (y : Space), v y * ψ (ins i y z)) Set.univ
    refine continuousOn_integral_of_compact_support hv.k (Continuous.continuousOn ?_) fun p x _ hx => by simp [image_eq_zero_of_notMem_tsupport hx]
    --> ⊢ Continuous (Function.uncurry fun z y => v y * ψ (ins i y z))
    exact (hv.c.comp continuous_snd).mul (h.c.comp ((ins_c i).comp continuous_swap))
  --> ⊢ HasCompactSupport fun z => ∫ (y : Space), v y * ψ (ins i y z)
  · refine .intro (h.k.image (rem_c i)) fun z hz => ?_
    --> z : Cf n;  hz : z ∉ rem i '' tsupport ψ  ⊢ ∫ (y : Space), v y * ψ (ins i y z) = 0
    have : ∀ y, ψ (ins i y z) = 0 := fun y => image_eq_zero_of_notMem_tsupport fun m => hz ⟨_, m, by simp⟩
    simp [this]
lemma pauli {sp} {ψ : Cf (n+1) → ℝ} (h : Test ψ) (A : Anti sp ψ) {v : Space → ℝ} (hv : Test v) {B} (B0 : 0<B) (hB : ∫ y, v y^2 ≤ B) :
    ∑ i, ∫ z, (∫ y, v y*ψ (ins i y z))^2 ≤ 2*B*∫ x, ψ x^2 := by
  let c := fun i z => ∫ y, v y*ψ (ins i y z)
  let u := fun i (x : Cf (n+1)) => v (x i)*c i (rem i x)
  let N := fun i => ∫ z, c i z^2
  have hc := h.c; have vc := hv.c
  --> hc : Continuous ψ;  vc : Continuous v
  have uc i : Continuous (u i) := (hv.c.comp (continuous_apply i)).mul ((contr h hv i).1.comp (rem_c i))
  have ui i {g : Cf (n+1) → ℝ} (hg : Continuous g) : Integrable fun x => u i x*g x :=
    ((uc i).mul hg).integrable_of_hasCompactSupport (tens_cs i hv.k (contr h hv i).2).mul_right
  have key i {g : Cf (n+1) → ℝ} (hg : Continuous g) : ∫ x, u i x*g x = ∫ z, c i z*∫ y, v y*g (ins i y z) := by
    rw [fubz i (ui i hg)]; refine icongr fun z => ?_
    --> z : Cf n
    --> ⊢ ∫ (y : Space), u i (ins i y z) * g (ins i y z) = c i z * ∫ (y : Space), v y * g (ins i y z)
    rw [← integral_const_mul]; refine icongr fun y => ?_
    --> y : Space  ⊢ u i (ins i y z) * g (ins i y z) = c i z * (v y * g (ins i y z))
    simp only [u, ins_s, rem_ins]; /-> ⊢ v y * c i z * g (ins i y z) = c i z * (v y * g (ins i y z)) -/ ring
  have e1 i : ∫ x, u i x*ψ x = N i := by rw [key i hc]; /-> ⊢ ∫ (z : Cf n), c i z * ∫ (y : Space), v y * ψ (ins i y z) = N i -/ exact icongr fun z => (sq _).symm
  have e2 i : ∫ x, u i x*u i x = (∫ y, v y^2)*N i := by
    rw [key i (uc i), ← integral_const_mul]; refine icongr fun z => ?_
    --> z : Cf n  ⊢ c i z * ∫ (y : Space), v y * u i (ins i y z) = (∫ (y : Space), v y ^ 2) * c i z ^ 2
    simp only [u, ins_s, rem_ins, ← mul_assoc, integral_mul_const, sq]; /-> ⊢ (c i z * ∫ (a : Space), v a * v a) * c i z = (∫ (y : Space), v y * v y) * c i z * c i z -/ ring
  have e3 i j (ij : i ≠ j) (s : sp i = sp j) : ∫ x, u i x*u j x = 0 := by
    rw [key i (uc j)]
    --> ⊢ ∫ (z : Cf n), c i z * ∫ (y : Space), v y * u j (ins i y z) = 0
    suffices ∀ x, ∫ y, v y*u j (ins i y (rem i x)) = 0 by
      --> this : ∀ (x : Cf (n + 1)), ∫ (y : Space), v y * u j (ins i y (rem i x)) = 0
      have := fun z => this (ins i 0 z); simp only [rem_ins] at this; /-> this : ∀ (z : Cf n), ∫ (y : Space), v y * u j (ins i y z) = 0 -/ simp [this]
    intro x
    --> x : Cf (n + 1)
    let F := fun y w => v y*v w*ψ (Function.update (Function.update x i y) j w)
    have f1 y w : F w y = -F y w := by
      have := A i j ij s (Function.update (Function.update x i y) j w)
      --> this : ψ (Function.update (Function.update x i y) j w ∘ ⇑(Equiv.swap i j)) = -ψ (Function.update (Function.update x i y) j w)
      rw [show Function.update (Function.update x i y) j w ∘ Equiv.swap i j = Function.update (Function.update x i w) j y by
        funext k; simp only [Function.comp, Function.update_apply, Equiv.swap_apply_def]; grind] at this
      --> this : ψ (Function.update (Function.update x i w) j y) = -ψ (Function.update (Function.update x i y) j w)
      simp only [F, this]; /-> ⊢ v w * v y * -ψ (Function.update (Function.update x i y) j w) = -(v y * v w * ψ (Function.update (Function.update x i y) j w)) -/ ring
    have f2 : ∫ y, ∫ w, F y w = ∫ w, ∫ y, F y w := by
      refine integral_integral_swap ?_
      --> ⊢ Integrable (Function.uncurry F) (volume.prod volume)
      obtain ⟨C,hC⟩ := h.k.exists_bound_of_continuous hc
      --> C : ℝ;  hC : ∀ (x : Cf (n + 1)), ‖ψ x‖ ≤ C
      have vi : Integrable v := by tint hv
      exact (vi.mul_prod vi).mul_bdd (Continuous.aestronglyMeasurable (by fun_prop)) (.of_forall fun _ => hC _)
    have f3 : ∫ w, ∫ y, F y w = -∫ y, ∫ w, F y w := by
      simp only [← integral_neg]; /-> ⊢ ∫ (w : Space) (y : Space), F y w = ∫ (a : Space) (a_1 : Space), -F a a_1 -/ exact icongr fun _ => icongr fun _ => f1 _ _
    have f4 : v (x j)*∫ y, ∫ w, F y w = 0 := mul_eq_zero_of_right _ (by linarith)
    rw [← f4]; simp only [u, c, ins_rem, Function.update_of_ne ij.symm, ← integral_const_mul, F]
    --> ⊢ ∫ (y : Space) (a : Space), v y * (v (x j) * (v a * ψ (Function.update (Function.update x i y) j a))) = ∫ (a : Space) (a_1 : Space), v (x j) * (v a * v a_1 * ψ (Function.update (Function.update x i a) j a_1))
    exact icongr fun _ => icongr fun _ => by ring
  have one (b : Bool) : ∑ i with sp i = b, N i ≤ B*∫ x, ψ x^2 := by
    set S := univ.filter fun i => sp i = b
    --> ⊢ ∑ i ∈ S, N i ≤ B * ∫ (x : Cf (n + 1)), ψ x ^ 2
    have i1 := integrable_finsetSum S fun i _ => ui i hc
    --> i1 : Integrable (fun a => ∑ i ∈ S, u i a * ψ a) volume
    have i2 i := integrable_finsetSum S fun j _ => ui i (uc j)
    --> i2 : ∀ (i : Fin (n + 1)), Integrable (fun a => ∑ i_1 ∈ S, u i a * u i_1 a) volume
    have i3 := integrable_finsetSum S fun i _ => i2 i
    --> i3 : Integrable (fun a => ∑ i ∈ S, ∑ i_1 ∈ S, u i a * u i_1 a) volume
    have i4 : Integrable fun x => B^2*ψ x^2 := by tint h
    have := integral_mono (i1.const_mul (2*B)) (i3.add i4) fun x => by
      --> x : Cf (n + 1)
      --> ⊢ 2 * B * ∑ i ∈ S, u i x * ψ x ≤ ((fun a => ∑ i ∈ S, ∑ i_1 ∈ S, u i a * u i_1 a) + fun x => B ^ 2 * ψ x ^ 2) x
      simp only [Pi.add_apply, ← mul_sum, ← sum_mul]; /-> ⊢ 2 * B * ((∑ i ∈ S, u i x) * ψ x) ≤ (∑ i ∈ S, u i x) * ∑ i ∈ S, u i x + B ^ 2 * ψ x ^ 2 -/ nlinarith [sq_nonneg (∑ i ∈ S, u i x - B*ψ x)]
    --> this : ∫ (x : Cf (n + 1)), 2 * B * ∑ i ∈ S, u i x * ψ x ≤ ∫ (x : Cf (n + 1)), ((fun a => ∑ i ∈ S, ∑ i_1 ∈ S, u i a * u i_1 a) + fun x => B ^ 2 * ψ x ^ 2) x
    rw [integral_add' i3 i4, integral_const_mul, integral_const_mul, integral_finsetSum _ fun i _ => ui i hc, integral_finsetSum _ fun i _ => i2 i] at this
    --> this : 2 * B * ∑ i ∈ S, ∫ (a : Cf (n + 1)), u i a * ψ a ≤ (∑ i ∈ S, ∫ (a : Cf (n + 1)), ∑ i_1 ∈ S, u i a * u i_1 a) + B ^ 2 * ∫ (a : Cf (n + 1)), ψ a ^ 2
    simp only [e1] at this
    --> this : 2 * B * ∑ x ∈ S, N x ≤ …
    have t : ∑ i ∈ S, ∫ x, ∑ j ∈ S, u i x*u j x ≤ B*∑ i ∈ S, N i := by
      rw [mul_sum]; refine sum_le_sum fun i hi => ?_
      --> i : Fin (n + 1);  hi : i ∈ S  ⊢ ∫ (x : Cf (n + 1)), ∑ j ∈ S, u i x * u j x ≤ B * N i
      rw [integral_finsetSum _ fun j _ => ui i (uc j), sum_eq_single_of_mem i hi fun j hj ji => e3 i j ji.symm ((mem_filter.1 hi).2.trans (mem_filter.1 hj).2.symm), e2]
      --> ⊢ (∫ (y : Space), v y ^ 2) * N i ≤ B * N i
      exact mul_le_mul_of_nonneg_right hB (integral_nonneg fun _ => sq_nonneg _)
    apply le_of_mul_le_mul_left _ B0; /-> ⊢ B * ∑ i ∈ S, N i ≤ B * (B * ∫ (x : Cf (n + 1)), ψ x ^ 2) -/ linarith
  change ∑ i, N i ≤ _
  --> ⊢ ∑ i, N i ≤ 2 * B * ∫ (x : Cf (n + 1)), ψ x ^ 2
  rw [← sum_fiberwise univ sp N, Fintype.sum_bool]; /-> ⊢ ∑ i with sp i = true, N i + ∑ i with sp i = false, N i ≤ 2 * B * ∫ (x : Cf (n + 1)), ψ x ^ 2 -/ linarith [one true, one false]
end
def PB (R : (Space → ℝ) → ℝ) (B : ℝ) := ∀ n sp (ψ : Cf (n+1) → ℝ), Test ψ → Anti sp ψ → ∀ ε > 0, ∃ c : Fin (n+1) → Cf n → ℝ,
  (∀ i, Integrable (c i)) ∧ (∀ i z, R (fun y => ψ (ins i y z)) ≤ c i z) ∧ ∑ i, ∫ z, c i z ≤ 2*B*(∫ x, ψ x^2)+ε
lemma PB.mono {R S B} (h : PB R B) (H : ∀ φ, Test φ → S φ ≤ R φ) : PB S B := fun n sp ψ t a ε e => by
  --> ⊢ ∃ c, (∀ (i : Fin (n + 1)), Integrable (c i) volume) ∧ (∀ (i : Fin (n + 1)) (z : Cf n), (S fun y => ψ (ins i y z)) ≤ c i z) ∧ ∑ i, ∫ (z : Cf n), c i z ≤ (2 * B * ∫ (x : Cf (n + 1)), ψ x ^ 2) + ε
  obtain ⟨c,p,q,r⟩ := h n sp ψ t a ε e
  --> c : Fin (n + 1) → Cf n → ℝ;  p : ∀ (i : Fin (n + 1)), Integrable (c i) volume
  --> q : ∀ (i : Fin (n + 1)) (z : Cf n), (R fun y => ψ (ins i y z)) ≤ c i z
  --> r : ∑ i, ∫ (z : Cf n), c i z ≤ (2 * B * ∫ (x : Cf (n + 1)), ψ x ^ 2) + ε
  exact ⟨c,p,fun i z => (H _ (t.sy i z)).trans (q i z),r⟩
lemma PB.add {R S B C} (h : PB R B) (H : PB S C) : PB (fun φ => R φ+S φ) (B+C) := fun n sp ψ t a ε e => by
  --> ⊢ ∃ c, (∀ (i : Fin (n + 1)), Integrable (c i) volume) ∧ (∀ (i : Fin (n + 1)) (z : Cf n), ((fun φ => R φ + S φ) fun y => ψ (ins i y z)) ≤ c i z) ∧ ∑ i, ∫ (z : Cf n), c i z ≤ (2 * (B + C) * ∫ (x : Cf (n + 1)), ψ x ^ 2) + ε
  obtain ⟨c,p,q,r⟩ := h n sp ψ t a _ (half_pos e)
  --> c : Fin (n + 1) → Cf n → ℝ;  p : ∀ (i : Fin (n + 1)), Integrable (c i) volume
  --> q : ∀ (i : Fin (n + 1)) (z : Cf n), (R fun y => ψ (ins i y z)) ≤ c i z
  --> r : ∑ i, ∫ (z : Cf n), c i z ≤ (2 * B * ∫ (x : Cf (n + 1)), ψ x ^ 2) + ε / 2
  obtain ⟨c',p',q',r'⟩ := H n sp ψ t a _ (half_pos e)
  --> c' : Fin (n + 1) → Cf n → ℝ;  p' : ∀ (i : Fin (n + 1)), Integrable (c' i) volume
  --> q' : ∀ (i : Fin (n + 1)) (z : Cf n), (S fun y => ψ (ins i y z)) ≤ c' i z
  --> r' : ∑ i, ∫ (z : Cf n), c' i z ≤ (2 * C * ∫ (x : Cf (n + 1)), ψ x ^ 2) + ε / 2
  refine ⟨fun i z => c i z+c' i z,fun i => (p i).add (p' i),fun i z => add_le_add (q i z) (q' i z),?_⟩
  --> ⊢ ∑ i, ∫ (z : Cf n), (fun i z => c i z + c' i z) i z ≤ (2 * (B + C) * ∫ (x : Cf (n + 1)), ψ x ^ 2) + ε
  simp only [integral_add (p _) (p' _), sum_add_distrib]; /-> ⊢ ∑ x, ∫ (a : Cf n), c x a ∂volume + ∑ x, ∫ (a : Cf n), c' x a ∂volume ≤ … -/ linarith
lemma PB.smul {R B} (h : PB R B) {k : ℝ} (H : 0<k) : PB (fun φ => k*R φ) (k*B) := fun n sp ψ t a ε e => by
  --> ⊢ ∃ c, (∀ (i : Fin (n + 1)), Integrable (c i) volume) ∧ (∀ (i : Fin (n + 1)) (z : Cf n), ((fun φ => k * R φ) fun y => ψ (ins i y z)) ≤ c i z) ∧ ∑ i, ∫ (z : Cf n), c i z ≤ (2 * (k * B) * ∫ (x : Cf (n + 1)), ψ x ^ 2) + ε
  obtain ⟨c,p,q,r⟩ := h n sp ψ t a _ (div_pos e H)
  --> c : Fin (n + 1) → Cf n → ℝ;  p : ∀ (i : Fin (n + 1)), Integrable (c i) volume
  --> q : ∀ (i : Fin (n + 1)) (z : Cf n), (R fun y => ψ (ins i y z)) ≤ c i z
  --> r : ∑ i, ∫ (z : Cf n), c i z ≤ (2 * B * ∫ (x : Cf (n + 1)), ψ x ^ 2) + ε / k
  refine ⟨fun i z => k*c i z,fun i => (p i).const_mul k,fun i z => mul_le_mul_of_nonneg_left (q i z) H.le,?_⟩
  --> ⊢ ∑ i, ∫ (z : Cf n), (fun i z => k * c i z) i z ≤ (2 * (k * B) * ∫ (x : Cf (n + 1)), ψ x ^ 2) + ε
  simp only [integral_const_mul, ← mul_sum]
  --> ⊢ k * ∑ i, ∫ (a : Cf n), c i a ≤ (2 * (k * B) * ∫ (x : Cf (n + 1)), ψ x ^ 2) + ε
  refine (mul_le_mul_of_nonneg_left r H.le).trans_eq ?_; /-> ⊢ k * ((2 * B * ∫ (x : Cf (n + 1)), ψ x ^ 2) + ε / k) = (2 * (k * B) * ∫ (x : Cf (n + 1)), ψ x ^ 2) + ε -/ field_simp
lemma PB.sum {R : ℕ → _} {B : ℕ → ℝ} (h : ∀ r, PB (R r) (B r)) (m) : PB (fun φ => ∑ r ∈ range m, R r φ) (∑ r ∈ range m, B r) := by
  induction m with
  --> ⊢ PB (fun φ => ∑ r ∈ range 0, R r φ) (∑ r ∈ range 0, B r)
  | zero => exact fun n sp ψ t a ε e => ⟨fun _ _ => 0, by simp [e.le]⟩
  --> ih : PB (fun φ => ∑ r ∈ range m, R r φ) (∑ r ∈ range m, B r)
  --> ⊢ PB (fun φ => ∑ r ∈ range (m + 1), R r φ) (∑ r ∈ range (m + 1), B r)
  | succ m ih => simp only [sum_range_succ]; /-> ⊢ PB (fun φ => ∑ r ∈ range m, R r φ + R m φ) (∑ r ∈ range m, B r + B m) -/ exact ih.add (h m)
lemma PB.lin (l : (Space → ℝ) → ℝ) {B : ℝ} (B0 : 0 ≤ B) (L : ∀ v φ (t : ℝ), Test v → Test φ → l (fun y => v y+t*φ y) = l v+t*l φ)
    (H : ∀ φ, Test φ → 2*l φ - ∫ y, φ y^2 ≤ B) : PB (fun φ => l φ^2) B := fun n sp ψ h a ε e => by
  --> ⊢ ∃ c, (∀ (i : Fin (n + 1)), Integrable (c i) volume) ∧ (∀ (i : Fin (n + 1)) (z : Cf n), ((fun φ => l φ ^ 2) fun y => ψ (ins i y z)) ≤ c i z) ∧ ∑ i, ∫ (z : Cf n), c i z ≤ (2 * B * ∫ (x : Cf (n + 1)), ψ x ^ 2) + ε
  set N := ∫ x, ψ x^2
  --> ⊢ ∃ c, … ∧ … ∧ ∑ i, ∫ (z : Cf n), c i z ≤ 2 * B * N + ε
  obtain ⟨η,hη,η0,η1⟩ : ∃ η : ℝ, (1+η)*(2*((B+η)/(1-η))*N+(n+1)*(η*N)) < 2*B*N+ε ∧ η ∈ Set.Ioo 0 1 := by
    have : ContinuousAt (fun η : ℝ => (1+η)*(2*((B+η)/(1-η))*N+(n+1)*(η*N))) 0 := by fun_prop (disch := norm_num)
    exact (((this.eventually (gt_mem_nhds (by simpa using e))).filter_mono nhdsWithin_le_nhds).and (Ioo_mem_nhdsGT one_pos)).exists
  let S := (fun φ => 2*l φ-∫ y, φ y^2) '' {φ | Test φ}
  have bS : BddAbove S := ⟨B, by rintro _ ⟨φ,t,rfl⟩; /-> φ : Space → ℝ;  t : φ ∈ {φ | Test φ}  ⊢ (fun φ => 2 * l φ - ∫ (y : Space), φ y ^ 2) φ ≤ B -/ exact H φ t⟩
  obtain ⟨_,⟨v,hv : Test v,rfl⟩,m⟩ := exists_lt_of_lt_csSup (s := S) ⟨_,0,⟨contDiff_const,.zero⟩,rfl⟩ (sub_lt_self _ (pow_pos η0 2))
  --> v : Space → ℝ;  hv : Test v;  m : sSup S - η ^ 2 < (fun φ => 2 * l φ - ∫ (y : Space), φ y ^ 2) v
  have vc := hv.c
  --> vc : Continuous v
  have k φ (p : Test φ) (t : ℝ) : 2*t*(l φ-∫ y, v y*φ y)-t^2*∫ y, φ y^2 ≤ η^2 := by
    have pc := p.c
    --> pc : Continuous φ
    have := le_csSup bS ⟨_,hv.add (p.mul (contDiff_const (c := t))),rfl⟩
    --> this : ((fun φ => 2 * l φ - ∫ (y : Space), φ y ^ 2) fun x => v x + t * φ x) ≤ sSup S
    simp only [L v φ t hv p, show ∀ y, (v y+t*φ y)^2 = v y^2+2*t*(v y*φ y)+t^2*φ y^2 from fun y => by ring] at this m
    --> m : sSup S - η ^ 2 < 2 * l v - ∫ (y : Space), v y ^ 2
    --> this : 2 * (l v + t * l φ) - ∫ (y : Space), v y ^ 2 + 2 * t * (v y * φ y) + t ^ 2 * φ y ^ 2 ≤ sSup S
    rw [integral_add (by tint hv) (by tint p), integral_add (by tint hv) (by tint p), integral_const_mul, integral_const_mul] at this
    --> this : 2 * (l v + t * l φ) - (((∫ (a : Space), v a ^ 2) + 2 * t * ∫ (a : Space), v a * φ a) + t ^ 2 * ∫ (a : Space), φ a ^ 2) ≤ sSup S
    linarith
  have vB : ∫ y, v y^2 ≤ (B+η)/(1-η) := by
    rw [le_div_iff₀ (by linarith)]
    --> ⊢ (∫ (y : Space), v y ^ 2) * (1 - η) ≤ B + η
    have := k v hv (-η); simp only [← sq] at this
    --> this : 2 * -η * (l v - ∫ (y : Space), v y ^ 2) - (-η) ^ 2 * ∫ (y : Space), v y ^ 2 ≤ η ^ 2
    apply le_of_mul_le_mul_left _ η0; /-> ⊢ η * ((∫ (y : Space), v y ^ 2) * (1 - η)) ≤ η * (B + η) -/ nlinarith [mul_le_mul_of_nonneg_left (H v hv) η0.le]
  have P := pauli h a hv (div_pos (by linarith) (by linarith)) vB
  --> P : ∑ i, ∫ (z : Cf n), (∫ (y : Space), v y * ψ (ins i y z)) ^ 2 ≤ 2 * ((B + η) / (1 - η)) * ∫ (x : Cf (n + 1)), ψ x ^ 2
  have hc := h.c
  --> hc : Continuous ψ
  have i0 : Integrable fun x => ψ x^2 := by tint h
  have i1 i : Integrable fun z => (∫ y, v y*ψ (ins i y z))^2 := by
    simp only [sq]; /-> ⊢ Integrable (fun z => (∫ (y : Space), v y * ψ (ins i y z)) * ∫ (y : Space), v y * ψ (ins i y z)) volume -/ exact ((contr h hv i).1.mul (contr h hv i).1).integrable_of_hasCompactSupport (contr h hv i).2.mul_left
  have i2 i : Integrable fun z => η*∫ y, ψ (ins i y z)^2 := ((ins_int i _).2 i0).integral_prod_right.const_mul η
  refine ⟨fun i z => (1+η)*((∫ y, v y*ψ (ins i y z))^2+η*∫ y, ψ (ins i y z)^2), fun i => ((i1 i).add (i2 i)).const_mul _, fun i z => ?_, ?_⟩
  --> i : Fin (n + 1);  z : Cf n
  --> ⊢ … ≤ (fun i z => (1 + η) * ((∫ (y : Space), v y * ψ (ins i y z)) ^ 2 + η * ∫ (y : Space), ψ (ins i y z) ^ 2)) i z
  · have := k _ (h.sy i z); beta_reduce
    --> this : ∀ (t : ℝ), 2 * t * ((l fun y => ψ (ins i y z)) - ∫ (y : Space), v y * ψ (ins i y z)) - t ^ 2 * ∫ (y : Space), ψ (ins i y z) ^ 2 ≤ η ^ 2
    --> ⊢ (l fun y => ψ (ins i y z)) ^ 2 ≤ …
    generalize l _ = x, (∫ y, v y*ψ (ins i y z)) = w, (∫ y, ψ (ins i y z)^2) = M at this ⊢
    --> x w M : ℝ;  this : ∀ (t : ℝ), 2 * t * (x - w) - t ^ 2 * M ≤ η ^ 2
    --> ⊢ x ^ 2 ≤ (1 + η) * (w ^ 2 + η * M)
    have d := discrim_le_zero (a := M) (b := -2*(x-w)) (c := η^2) fun t => by linarith [this t]
    --> d : discrim M (-2 * (x - w)) (η ^ 2) ≤ 0
    unfold discrim at d
    --> d : (-2 * (x - w)) ^ 2 - 4 * M * η ^ 2 ≤ 0
    apply le_of_mul_le_mul_left _ η0; /-> ⊢ η * x ^ 2 ≤ η * ((1 + η) * (w ^ 2 + η * M)) -/ nlinarith [sq_nonneg (x-w-η*w), mul_le_mul_of_nonneg_left d η0.le]
  --> ⊢ ∑ i, ∫ (z : Cf n), (fun i z => (1 + η) * ((∫ (y : Space), v y * ψ (ins i y z)) ^ 2 + η * ∫ (y : Space), ψ (ins i y z) ^ 2)) i z ≤ 2 * B * N + ε
  · simp only [integral_const_mul, integral_add (i1 _) (i2 _), ← fubz _ i0]
    --> ⊢ ∑ x, (1 + η) * ((∫ (a : Cf n), (∫ (y : Space), v y * ψ (ins x y a)) ^ 2) + η * ∫ (x : Cf (n + 1)), ψ x ^ 2) ≤ 2 * B * N + ε
    rw [← mul_sum, sum_add_distrib]; simp only [sum_const, card_univ, Fintype.card_fin, nsmul_eq_mul]; push_cast
    --> ⊢ (1 + η) * ((∑ x, ∫ (a : Cf n), …) + (↑n + 1) * (η * ∫ (x : Cf (n + 1)), ψ x ^ 2)) ≤ 2 * B * N + ε
    refine le_trans ?_ hη.le; /-> ⊢ … ≤ (1 + η) * (2 * ((B + η) / (1 - η)) * N + (↑n + 1) * (η * N)) -/ gcongr
lemma PB.lift {R B} (H : PB R B) {n sp} {ψ : Cf (n+1) → ℝ} (h : Test ψ) (a : Anti sp ψ) (F : Fin (n+1) → Cf (n+1) → ℝ) (I : ∀ i, Integrable (F i))
    (e : ∀ i z, -∫ y, F i (ins i y z) ≤ R fun y => ψ (ins i y z)) : -(2*B*∫ x, ψ x^2) ≤ ∫ x, ∑ i, F i x := by
  refine le_of_forall_pos_le_add fun ε p => ?_
  --> ε : ℝ;  p : 0 < ε  ⊢ -(2 * B * ∫ (x : Cf (n + 1)), ψ x ^ 2) ≤ (∫ (x : Cf (n + 1)), ∑ i, F i x) + ε
  obtain ⟨c,p,q,r⟩ := H n sp ψ h a ε p
  --> c : Fin (n + 1) → Cf n → ℝ;  p : ∀ (i : Fin (n + 1)), Integrable (c i) volume
  --> q : ∀ (i : Fin (n + 1)) (z : Cf n), (R fun y => ψ (ins i y z)) ≤ c i z
  --> r : ∑ i, ∫ (z : Cf n), c i z ≤ (2 * B * ∫ (x : Cf (n + 1)), ψ x ^ 2) + ε
  have : ∑ i, -∫ x, F i x ≤ ∑ i, ∫ z, c i z := sum_le_sum fun i _ => by
    --> i : Fin (n + 1);  x✝ : i ∈ univ  ⊢ -∫ (x : Cf (n + 1)), F i x ≤ ∫ (z : Cf n), c i z
    rw [fubz i (I i), ← integral_neg]
    --> ⊢ ∫ (a : Cf n), -∫ (y : Space), F i (ins i y a) ≤ ∫ (z : Cf n), c i z
    exact integral_mono ((ins_int i _).2 (I i)).integral_prod_right.neg (p i) fun z => (e i z).trans (q i z)
  rw [integral_finsetSum _ fun i _ => I i]; rw [sum_neg_distrib] at this; /-> this : -∑ x, ∫ (x_1 : Cf (n + 1)), F x x_1 ≤ ∑ i, ∫ (z : Cf n), c i z  ⊢ -(2 * B * ∫ (x : Cf (n + 1)), ψ x ^ 2) ≤ ∑ i, ∫ (a : Cf (n + 1)), F i a ∂volume + ε -/ linarith
section
variable {n : ℕ}
def pL (σ : Equiv.Perm (Fin n)) : Cf n ≃L[ℝ] Cf n := (LinearEquiv.funCongrLeft ℝ Space σ).toContinuousLinearEquiv
lemma Test.perm {T : Cf n → ℝ} (h : Test T) (σ : Equiv.Perm (Fin n)) : Test fun x : Cf n => T (x ∘ σ) :=
  ⟨h.s.comp (pL σ).contDiff, h.k.comp_homeomorph (pL σ).toHomeomorph⟩
lemma int_perm (σ : Equiv.Perm (Fin n)) (F : Cf n → ℝ) : ∫ x : Cf n, F (x ∘ σ) = ∫ x, F x :=
  (volume_measurePreserving_piCongrLeft (fun _ => Space) σ).symm.integral_comp' F
lemma dN_perm (T : Cf n → ℝ) (σ : Equiv.Perm (Fin n)) (i k x) : dN (fun x => T (x ∘ σ)) (σ i) k x = dN T i k (x ∘ σ) := by
  change fderiv ℝ (T ∘ pL σ) x _ = _
  --> ⊢ (fderiv ℝ (T ∘ ⇑(pL σ)) x) (Pi.single (σ i) (ee k)) = dN T i k (x ∘ ⇑σ)
  rw [(pL σ).comp_right_fderiv]
  --> ⊢ (fderiv ℝ T ((pL σ) x) ∘SL ↑(pL σ)) (Pi.single (σ i) (ee k)) = dN T i k (x ∘ ⇑σ)
  refine congrArg (fderiv ℝ T (x ∘ σ)) ?_
  --> ⊢ ↑↑(pL σ) (Pi.single (σ i) (ee k)) = Pi.single i (ee k)
  funext j; change (Pi.single (σ i) (ee k) : Cf n) (σ j) = _; /-> j : Fin n  ⊢ Pi.single (σ i) (ee k) (σ j) = Pi.single i (ee k) j -/ simp [Pi.single_apply]
lemma en_perm (T : Cf n → ℝ) (σ : Equiv.Perm (Fin n)) (x) : en Vt (fun x => T (x ∘ σ)) x = en Vt T (x ∘ σ) := by
  unfold en; rw [← σ.sum_comp univ _ (by simp)]; simp only [dN_perm]; congr 2
  --> ⊢ Vt x = Vt (x ∘ ⇑σ)
  unfold Vt Ve; symm; congr 1
  --> ⊢ ∑ i, Vn ((x ∘ ⇑σ) i) = ∑ i, Vn (x i)
  · exact Equiv.sum_comp σ fun i => Vn (x i)
  --> ⊢ 1 / 2 * ∑ i, ∑ j, 1 / ‖(x ∘ ⇑σ) i - (x ∘ ⇑σ) j‖ = 1 / 2 * ∑ i, ∑ j, 1 / ‖x i - x j‖
  · congr 1; /-> ⊢ ∑ i, ∑ j, 1 / ‖(x ∘ ⇑σ) i - (x ∘ ⇑σ) j‖ = ∑ i, ∑ j, 1 / ‖x i - x j‖ -/ exact Fintype.sum_equiv σ _ _ fun i => Fintype.sum_equiv σ _ _ fun j => rfl
lemma dN_mul {f g : Cf n → ℝ} (a : Differentiable ℝ f) (b : Differentiable ℝ g) (i k x) :
    dN (fun x => f x*g x) i k x = f x*dN g i k x+g x*dN f i k x := by simp [dN, fderiv_fun_mul (a x) (b x)]
lemma d1_mul {f g : Space → ℝ} (a : Differentiable ℝ f) (b : Differentiable ℝ g) (k x) :
    d1 (fun x => f x*g x) k x = f x*d1 g k x+g x*d1 f k x := by simp [d1, fderiv_fun_mul (a x) (b x)]
lemma antisym {sp : Fin n → Bool} {E} (L : Lower sp Vt E) (i : Fin n) {T : Cf n → ℝ} (h : Test T)
    (A : ∀ a b, a ≠ i → b ≠ i → a ≠ b → sp a = sp b → ∀ x, T (x ∘ Equiv.swap a b) = -T x)
    (S : ∀ x ∈ tsupport T, ∀ j, j ≠ i → ‖x j‖ < ‖x i‖) : E*∫ x, T x^2 ≤ ∫ x, en Vt T x := by
  let s : Fin n → ℝ := fun j => if j = i then 1 else if sp j = sp i then -1 else 0
  let U := fun j (x : Cf n) => s j*T (x ∘ Equiv.swap i j)
  have tU j : Test (U j) := (h.perm _).mul contDiff_const
  have tP : Test fun x => ∑ j, U j x := by
    induction (univ : Finset (Fin n)) using Finset.induction with
    --> ⊢ Test fun x => ∑ j ∈ ∅, U j x
    | empty => exact ⟨contDiff_const, .zero⟩
    --> a : Fin n;  s : Finset (Fin n);  m : a ∉ s;  ih : Test fun x => ∑ j ∈ s, U j x
    --> ⊢ Test fun x => ∑ j ∈ insert a s, U j x
    | insert a s m ih => simp only [sum_insert m]; /-> ⊢ Test fun x => U a x + ∑ j ∈ s, U j x -/ exact (tU a).add ih
  have aP : Anti sp fun x => ∑ j, U j x := by
    have k a b (ab : a ≠ b) (e : sp a = sp b) (bi : b ≠ i) (x : Cf n) : ∑ j, U j (x ∘ Equiv.swap a b) = -∑ j, U j x := by
      rw [← sum_neg_distrib]; refine Fintype.sum_equiv (Equiv.swap a b) _ _ fun j => ?_
      --> j : Fin n  ⊢ U j (x ∘ ⇑(Equiv.swap a b)) = -U ((Equiv.swap a b) j) x
      by_cases ai : a = i
      --> ai : a = i
      · subst ai
        --> A : ∀ (a_1 b : Fin n), a_1 ≠ a → b ≠ a → a_1 ≠ b → sp a_1 = sp b → ∀ (x : Fin n → Space), T (x ∘ ⇑(Equiv.swap a_1 b)) = -T x
        --> S : ∀ x ∈ tsupport T, ∀ (j : Fin n), j ≠ a → ‖x j‖ < ‖x a‖;  bi : b ≠ a
        by_cases ja : j = a
        --> ja : j = a
        · simp [U, s, ja, bi, e]
        --> ja : ¬j = a
        by_cases jb : j = b
        --> jb : j = b
        · simp [U, s, jb, bi, e, Function.comp_def]
        --> jb : ¬j = b
        rw [Equiv.swap_apply_of_ne_of_ne ja jb]
        --> ⊢ U j (x ∘ ⇑(Equiv.swap a b)) = -U j x
        by_cases q : sp j = sp a
        --> q : sp j = sp a
        · simp only [U]; rw [← mul_neg, ← A j b ja bi jb (q.trans e)]; congr 2; funext k
          --> k : Fin n
          --> ⊢ ((x ∘ ⇑(Equiv.swap a b)) ∘ ⇑(Equiv.swap a j)) k = ((x ∘ ⇑(Equiv.swap a j)) ∘ ⇑(Equiv.swap j b)) k
          simp only [Function.comp]; congr 1; simp only [Equiv.swap_apply_def]; clear * - ja jb ab; /-> ⊢ (if (if k = a then j else if k = j then a else k) = a then b else if (if k = a then j else if k = j then a else k) = b then a else if k = a then j else if k = j then a else k) = if (if k = j then b else if k = b then j else k) = a then j else if (if k = j then b else if k = b then j else k) = j then a else if k = j then b else if k = b then j else k -/ grind
        --> q : ¬sp j = sp a
        · simp [U, s, ja, q]
      --> ai : ¬a = i
      · simp only [U]; rw [← mul_neg, ← A a b ai bi ab e]; congr 1
        --> ⊢ s j = s ((Equiv.swap a b) j)
        · simp only [s, Equiv.swap_apply_def]; clear * - ai bi e; /-> ⊢ (if j = i then 1 else if sp j = sp i then -1 else 0) = if (if j = a then b else if j = b then a else j) = i then 1 else if sp (if j = a then b else if j = b then a else j) = sp i then -1 else 0 -/ grind
        --> ⊢ T ((x ∘ ⇑(Equiv.swap a b)) ∘ ⇑(Equiv.swap i j)) = T ((x ∘ ⇑(Equiv.swap i ((Equiv.swap a b) j))) ∘ ⇑(Equiv.swap a b))
        · congr 1; funext k
          --> k : Fin n
          --> ⊢ ((x ∘ ⇑(Equiv.swap a b)) ∘ ⇑(Equiv.swap i j)) k = ((x ∘ ⇑(Equiv.swap i ((Equiv.swap a b) j))) ∘ ⇑(Equiv.swap a b)) k
          simp only [Function.comp]; congr 1; simp only [Equiv.swap_apply_def]; clear * - ai bi ab; grind (splits := 40)
    intro a b ab e x
    --> a b : Fin n;  ab : a ≠ b;  e : sp a = sp b;  x : Fin n → Space
    --> ⊢ (fun x => ∑ j, U j x) (x ∘ ⇑(Equiv.swap a b)) = -(fun x => ∑ j, U j x) x
    by_cases bi : b = i
    --> bi : b = i
    · rw [Equiv.swap_comm]; /-> ⊢ (fun x => ∑ j, U j x) (x ∘ ⇑(Equiv.swap b a)) = -(fun x => ∑ j, U j x) x -/ exact k b a ab.symm e.symm (bi ▸ ab) x
    --> bi : ¬b = i
    · exact k a b ab e bi x
  have one (x : Cf n) : ∃ j, ∀ k, k ≠ j → U k x = 0 ∧ fderiv ℝ (U k) x = 0 := by
    have z k (m : x ∘ Equiv.swap i k ∉ tsupport T) : U k x = 0 ∧ fderiv ℝ (U k) x = 0 := by
      have : U k =ᶠ[nhds x] fun _ => 0 := by
        filter_upwards [((pL (Equiv.swap i k)).continuous.tendsto x).eventually (notMem_tsupport_iff_eventuallyEq.1 m)] with y hy
        --> y : Cf n;  hy : T ((pL (Equiv.swap i k)) y) = 0 ((pL (Equiv.swap i k)) y)  ⊢ U k y = 0
        exact mul_eq_zero_of_right _ hy
      --> this : U k =ᶠ[nhds x] fun x => 0
      exact ⟨this.eq_of_nhds, by simp [this.fderiv_eq]⟩
    by_cases H : ∃ j, x ∘ Equiv.swap i j ∈ tsupport T
    --> H : ∃ j, x ∘ ⇑(Equiv.swap i j) ∈ tsupport T
    · obtain ⟨j,m⟩ := H
      --> j : Fin n;  m : x ∘ ⇑(Equiv.swap i j) ∈ tsupport T
      refine ⟨j, fun k kj => z k fun m' => ?_⟩
      --> k : Fin n;  kj : k ≠ j;  m' : x ∘ ⇑(Equiv.swap i k) ∈ tsupport T  ⊢ False
      have a := S _ m (Equiv.swap i j k) (by simpa [Equiv.swap_apply_eq_iff])
      --> a : ‖(x ∘ ⇑(Equiv.swap i j)) ((Equiv.swap i j) k)‖ < ‖(x ∘ ⇑(Equiv.swap i j)) i‖
      have b := S _ m' (Equiv.swap i k j) (by simpa [Equiv.swap_apply_eq_iff] using kj.symm)
      --> b : ‖(x ∘ ⇑(Equiv.swap i k)) ((Equiv.swap i k) j)‖ < ‖(x ∘ ⇑(Equiv.swap i k)) i‖
      simp at a b; /-> a : ‖x k‖ < ‖x j‖;  b : ‖x j‖ < ‖x k‖ -/ linarith
    --> H : ¬∃ j, x ∘ ⇑(Equiv.swap i j) ∈ tsupport T
    · exact ⟨i, fun k _ => z k fun m => H ⟨k,m⟩⟩
  have e1 x : (∑ j, U j x)^2 = ∑ j, U j x^2 ∧ en Vt (fun x => ∑ j, U j x) x = ∑ j, en Vt (U j) x := by
    obtain ⟨j,H⟩ := one x
    --> j : Fin n;  H : ∀ (k : Fin n), k ≠ j → U k x = 0 ∧ fderiv ℝ (U k) x = 0
    have a : ∑ j, U j x = U j x := Fintype.sum_eq_single j fun k m => (H k m).1
    constructor
    --> ⊢ (∑ j, U j x) ^ 2 = ∑ j, U j x ^ 2
    · rw [a, Fintype.sum_eq_single j fun k m => by simp [H k m]]
    --> ⊢ en Vt (fun x => ∑ j, U j x) x = ∑ j, en Vt (U j) x
    · rw [Fintype.sum_eq_single (f := fun j => en Vt (U j) x) j fun k m => by simp [en, dN, H k m]]
      --> ⊢ en Vt (fun x => ∑ j, U j x) x = en Vt (U j) x
      simp only [en, dN, a, fderiv_fun_sum fun j _ => (tU j).d x, Fintype.sum_eq_single j fun k m => (H k m).2]
  have := L _ tP aP
  --> this : E * ∫ (x : Cf n), (∑ j, U j x) ^ 2 ≤ ∫ (x : Cf n), en Vt (fun x => ∑ j, U j x) x
  simp only [e1] at this
  --> this : E * ∫ (x : Cf n), ∑ j, U j x ^ 2 ≤ ∫ (x : Cf n), ∑ j, en Vt (U j) x
  rw [integral_finsetSum _ fun j _ => en_int pVt (tU j), integral_finsetSum _ fun j _ => by have := (tU j).c; tint (tU j)] at this
  --> this : E * ∑ i, ∫ (a : Cf n), U i a ^ 2 ≤ ∑ i, ∫ (a : Cf n), en Vt (U i) a
  have a j : ∫ x, U j x^2 = s j^2*∫ x, T x^2 := by
    simp only [U, mul_pow, integral_const_mul, int_perm _ fun x => T x^2]
  have b j : ∫ x, en Vt (U j) x = s j^2*∫ x, en Vt T x := by
    rw [← int_perm (Equiv.swap i j) (en Vt T), ← integral_const_mul]; refine icongr fun x => ?_
    --> x : Cf n  ⊢ en Vt (U j) x = s j ^ 2 * en Vt T (x ∘ ⇑(Equiv.swap i j))
    rw [← en_perm]; simp only [en, U, dN_mul (differentiable_const _) (h.perm _).d, mul_add, mul_sum]
    --> ⊢ ∑ x_1, ∑ x_2, (s j * dN (fun x => T (x ∘ ⇑(Equiv.swap i j))) x_1 x_2 x + T (x ∘ ⇑(Equiv.swap i j)) * dN (fun x => s j) x_1 x_2 x) ^ 2 / 2 + Vt x * (s j * T (x ∘ ⇑(Equiv.swap i j))) ^ 2 = ∑ x_1, ∑ i_1, s j ^ 2 * (dN (fun x => T (x ∘ ⇑(Equiv.swap i j))) x_1 i_1 x ^ 2 / 2) + s j ^ 2 * (Vt x * T (x ∘ ⇑(Equiv.swap i j)) ^ 2)
    congr 1
    --> ⊢ ∑ x_1, ∑ x_2, (s j * dN (fun x => T (x ∘ ⇑(Equiv.swap i j))) x_1 x_2 x + T (x ∘ ⇑(Equiv.swap i j)) * dN (fun x => s j) x_1 x_2 x) ^ 2 / 2 = ∑ x_1, ∑ i_1, s j ^ 2 * (dN (fun x => T (x ∘ ⇑(Equiv.swap i j))) x_1 i_1 x ^ 2 / 2)
    · simp [dN, mul_pow, mul_div_assoc]
    --> ⊢ Vt x * (s j * T (x ∘ ⇑(Equiv.swap i j))) ^ 2 = s j ^ 2 * (Vt x * T (x ∘ ⇑(Equiv.swap i j)) ^ 2)
    · ring
  simp only [a, b, ← sum_mul] at this
  --> this : E * ((∑ i, s i ^ 2) * ∫ (x : Cf n), T x ^ 2) ≤ (∑ i, s i ^ 2) * ∫ (x : Cf n), en Vt T x
  have p : 0 < ∑ j, s j^2 := sum_pos' (fun _ _ => sq_nonneg _) ⟨i, by simp [s]⟩
  apply le_of_mul_le_mul_left _ p; /-> ⊢ (∑ j, s j ^ 2) * (E * ∫ (x : Cf n), T x ^ 2) ≤ (∑ j, s j ^ 2) * ∫ (x : Cf n), en Vt T x -/ linarith
lemma farbump (R ε : ℝ) (e : 0<ε) : ∃ η : Space → ℝ, Test η ∧ 0 < ∫ y, η y^2 ∧ (∀ y, η y ≠ 0 → R ≤ ‖y‖) ∧ ∫ y, ∑ k, d1 η k y^2/2 ≤ ε*∫ y, η y^2 := by
  obtain ⟨b,t,b0,b1⟩ : ∃ b : Space → ℝ, Test b ∧ b 0 = 1 ∧ ∀ y, 2 ≤ ‖y‖ → b y = 0 := by
    let b : ContDiffBump (0:Space) := ⟨1,2,one_pos,one_lt_two⟩
    exact ⟨b,⟨b.contDiff,b.hasCompactSupport⟩,b.one_of_mem_closedBall (by simp [b]), fun y h => b.zero_of_le_dist (by simpa)⟩
  have bc := t.c
  --> bc : Continuous b
  have N : 0 < ∫ y, b y^2 := integral_pos_of_integrable_nonneg_nonzero (x := 0) (by fun_prop) (by tint t) (fun _ => sq_nonneg _) (by simp [b0])
  obtain ⟨s,hs,s0⟩ : ∃ s : ℝ, s^2*(∫ y, ∑ k, d1 b k y^2/2) < ε*(∫ y, b y^2) ∧ 0<s := by
    have : ContinuousAt (fun s : ℝ => s^2*(∫ y, ∑ k, d1 b k y^2/2)) 0 := by fun_prop
    exact (((this.eventually (gt_mem_nhds (by simpa using mul_pos e N))).filter_mono nhdsWithin_le_nhds).and (self_mem_nhdsWithin (s := Set.Ioi 0))).exists
  obtain ⟨c,hc⟩ := NormedSpace.exists_lt_norm ℝ Space (s*R+2)
  --> c : Space;  hc : s * R + 2 < ‖c‖
  have I (F : Space → ℝ) : ∫ y, F (s • y+c) = (s^3)⁻¹*∫ y, F y := by
    rw [Measure.integral_comp_smul_of_nonneg volume (fun y => F (y+c)) s (hR := s0.le), integral_add_right_eq_self]; /-> ⊢ (s ^ Module.finrank ℝ Space)⁻¹ • ∫ (x : Space), F x = (s ^ 3)⁻¹ * ∫ (y : Space), F y -/ simp
  have D k y : d1 (fun y => b (s • y+c)) k y = s*d1 b k (s • y+c) := by
    have := ((t.d _).hasFDerivAt.comp y (((hasFDerivAt_id (𝕜 := ℝ) y).const_smul s).add_const c)).fderiv
    --> this : fderiv ℝ (b ∘ fun x => (s • id) x + c) y = fderiv ℝ b ((s • id) y + c) ∘SL (s • ContinuousLinearMap.id ℝ Space)
    simp only [Function.comp_def, Pi.smul_apply, id] at this
    --> this : fderiv ℝ (fun x => b (s • x + c)) y = fderiv ℝ b (s • y + c) ∘SL (s • ContinuousLinearMap.id ℝ Space)
    simp [d1, this]
  refine ⟨fun y => b (s • y+c), ⟨t.s.comp (by fun_prop), (t.k.comp_homeomorph (Homeomorph.addRight c)).comp_smul s0.ne'⟩, ?_, fun y h => ?_, ?_⟩
  --> ⊢ 0 < ∫ (y : Space), (fun y => b (s • y + c)) y ^ 2
  · rw [I fun y => b y^2]; /-> ⊢ 0 < (s ^ 3)⁻¹ * ∫ (y : Space), b y ^ 2 -/ positivity
  --> y : Space;  h : (fun y => b (s • y + c)) y ≠ 0  ⊢ R ≤ ‖y‖
  · contrapose! h; apply b1
    --> h : ‖y‖ < R  ⊢ 2 ≤ ‖s • y + c‖
    have := norm_sub_le (s • y+c) (s • y); simp [norm_smul, abs_of_pos s0] at this; /-> this : ‖c‖ ≤ ‖s • y + c‖ + s * ‖y‖ -/ nlinarith
  --> ⊢ ∫ (y : Space), ∑ k, d1 (fun y => b (s • y + c)) k y ^ 2 / 2 ≤ ε * ∫ (y : Space), (fun y => b (s • y + c)) y ^ 2
  · simp only [D, mul_pow, mul_div_assoc, ← mul_sum, integral_const_mul]
    --> ⊢ s ^ 2 * ∫ (a : Space), ∑ i, d1 b i (s • a + c) ^ 2 / 2 ≤ ε * ∫ (y : Space), b (s • y + c) ^ 2
    rw [I fun y => b y^2, I fun y => ∑ k, d1 b k y^2/2]
    --> ⊢ s ^ 2 * ((s ^ 3)⁻¹ * ∫ (y : Space), ∑ k, d1 b k y ^ 2 / 2) ≤ ε * ((s ^ 3)⁻¹ * ∫ (y : Space), b y ^ 2)
    have := mul_le_mul_of_nonneg_left hs.le (show 0 ≤ (s^3)⁻¹ by positivity); /-> this : (s ^ 3)⁻¹ * (s ^ 2 * ∫ (y : Space), ∑ k, d1 b k y ^ 2 / 2) ≤ (s ^ 3)⁻¹ * (ε * ∫ (y : Space), b y ^ 2) -/ linarith
lemma Vn_le (y) : Vn y ≤ 0 := mul_nonpos_of_nonpos_of_nonneg (by norm_num) (by positivity)
lemma en_ins {ψ : Cf (n+1) → ℝ} (h : Test ψ) (i y z) : en Vt ψ (ins i y z) = ∑ k, dN ψ i k (ins i y z)^2/2 +
    en Vt (fun z => ψ (ins i y z)) z + (Vn y+∑ j, 1/‖z j-y‖)*ψ (ins i y z)^2 := by
  simp only [en, Vt_ins, d_sz h, Fin.sum_univ_succAbove _ i]; /-> ⊢ ∑ k, dN ψ i k (ins i y z) ^ 2 / 2 + ∑ i_1, ∑ k, dN ψ (i.succAbove i_1) k (ins i y z) ^ 2 / 2 + (Vn y + Vt z + ∑ j, 1 / ‖z j - y‖) * ψ (ins i y z) ^ 2 = ∑ k, dN ψ i k (ins i y z) ^ 2 / 2 + (∑ i_1, ∑ k, dN ψ (i.succAbove i_1) k (ins i y z) ^ 2 / 2 + Vt z * ψ (ins i y z) ^ 2) + … -/ ring
lemma hvz {sp : Fin (n+1) → Bool} {E} (L : Lower sp Vt E) (i : Fin (n+1)) : Lower (fun j => sp (i.succAbove j)) Vt E := by
  intro Φ h A
  --> Φ : Cf n → ℝ;  h : Test Φ;  A : Anti (fun j => sp (i.succAbove j)) Φ
  --> ⊢ E * ∫ (x : Cf n), Φ x ^ 2 ≤ ∫ (x : Cf n), en Vt Φ x
  suffices ∀ ε > 0, E*∫ x, Φ x^2 ≤ (∫ x, en Vt Φ x)+ε*((n+1)*∫ x, Φ x^2) by
    --> this : ∀ ε > 0, E * ∫ (x : Cf n), Φ x ^ 2 ≤ (∫ (x : Cf n), en Vt Φ x) + ε * ((↑n + 1) * ∫ (x : Cf n), Φ x ^ 2)
    refine le_of_forall_pos_le_add fun ε e => ?_
    --> ε : ℝ;  e : 0 < ε  ⊢ E * ∫ (x : Cf n), Φ x ^ 2 ≤ (∫ (x : Cf n), en Vt Φ x) + ε
    obtain ⟨c,p,q⟩ := exists_pos_mul_lt e ((n+1)*∫ x, Φ x^2)
    --> c : ℝ;  p : 0 < c;  q : ((↑n + 1) * ∫ (x : Cf n), Φ x ^ 2) * c < ε
    linarith [this c p]
  intro ε e
  --> ε : ℝ;  e : ε > 0
  obtain ⟨R,hR⟩ := h.k.isCompact.isBounded.exists_norm_le
  --> R : ℝ;  hR : ∀ x ∈ tsupport Φ, ‖x‖ ≤ R
  obtain ⟨η,t,N,F,K⟩ := farbump (R+1/ε) ε e
  --> η : Space → ℝ;  t : Test η;  N : 0 < ∫ (y : Space), η y ^ 2
  --> F : ∀ (y : Space), η y ≠ 0 → R + 1 / ε ≤ ‖y‖
  --> K : ∫ (y : Space), ∑ k, d1 η k y ^ 2 / 2 ≤ ε * ∫ (y : Space), η y ^ 2
  let T := fun x : Cf (n+1) => η (x i)*Φ (rem i x)
  have tT : Test T := ⟨(t.s.comp (by fun_prop)).mul (h.s.comp (by unfold rem; fun_prop)), tens_cs i t.k h.k⟩
  have S x (m : T x ≠ 0) j : ‖x (i.succAbove j)‖+1/ε ≤ ‖x i‖ := by
    have := (norm_le_pi_norm (rem i x) j).trans (hR _ (subset_tsupport _ (right_ne_zero_of_mul m)))
    --> this : ‖rem i x j‖ ≤ R
    unfold rem at this; /-> this : ‖x (i.succAbove j)‖ ≤ R -/ linarith [F _ (left_ne_zero_of_mul m)]
  have e' : 0<1/ε := by positivity
  have M := antisym L i tT (by
    --> ⊢ ∀ (a b : Fin (n + 1)), a ≠ i → b ≠ i → a ≠ b → sp a = sp b → ∀ (x : Fin (n + 1) → Space), T (x ∘ ⇑(Equiv.swap a b)) = -T x
    intro a b ai bi ab s x
    --> a b : Fin (n + 1);  ai : a ≠ i;  bi : b ≠ i;  ab : a ≠ b;  s : sp a = sp b;  x : Fin (n + 1) → Space
    obtain ⟨a,rfl⟩ := Fin.exists_succAbove_eq ai
    --> a : Fin n;  ai : i.succAbove a ≠ i;  ab : i.succAbove a ≠ b;  s : sp (i.succAbove a) = sp b
    --> ⊢ T (x ∘ ⇑(Equiv.swap (i.succAbove a) b)) = -T x
    obtain ⟨b,rfl⟩ := Fin.exists_succAbove_eq bi
    --> b : Fin n;  bi : i.succAbove b ≠ i;  ab : i.succAbove a ≠ i.succAbove b
    --> s : sp (i.succAbove a) = sp (i.succAbove b)
    --> ⊢ T (x ∘ ⇑(Equiv.swap (i.succAbove a) (i.succAbove b))) = -T x
    simp only [T]; rw [← mul_neg, ← A a b (by simpa using ab) s]; congr 2
    --> ⊢ (x ∘ ⇑(Equiv.swap (i.succAbove a) (i.succAbove b))) i = x i
    · simp [Equiv.swap_apply_def]
    --> ⊢ rem i (x ∘ ⇑(Equiv.swap (i.succAbove a) (i.succAbove b))) = rem i x ∘ ⇑(Equiv.swap a b)
    · funext j; simp [rem, Fin.succAbove_right_injective.swap_apply]) (by
    --> ⊢ ∀ x ∈ tsupport T, ∀ (j : Fin (n + 1)), j ≠ i → ‖x j‖ < ‖x i‖
    intro x m j ji
    --> x : Cf (n + 1);  m : x ∈ tsupport T;  j : Fin (n + 1);  ji : j ≠ i
    obtain ⟨j,rfl⟩ := Fin.exists_succAbove_eq ji
    --> j : Fin n;  ji : i.succAbove j ≠ i  ⊢ ‖x (i.succAbove j)‖ < ‖x i‖
    have : ‖x (i.succAbove j)‖+1/ε ≤ ‖x i‖ := closure_minimal (t := {x : Cf (n+1) | ‖x (i.succAbove j)‖+1/ε ≤ ‖x i‖}) (fun x m => S x m j) (isClosed_le (by fun_prop) (by fun_prop)) m
    linarith)
  --> M : E * ∫ (x : Cf (n + 1)), T x ^ 2 ≤ ∫ (x : Cf (n + 1)), en Vt T x
  have := h.c; have := t.c; have := cd1 t.s
  --> this✝¹ : Continuous Φ;  this✝ : Continuous η;  this : ∀ (k : Fin 3), Continuous (d1 η k)
  have i1 : Integrable fun y => η y^2 := by tint t
  have i2 : Integrable fun y => Φ y^2 := by tint h
  have i3 : Integrable fun y => ∑ k, d1 η k y^2/2+n*ε*η y^2 := by tint t
  have j1 := i3.mul_prod i2; have j2 := i1.mul_prod (en_int pVt h)
  --> j1 : Integrable (fun z => (∑ k, d1 η k z.1 ^ 2 / 2 + ↑n * ε * η z.1 ^ 2) * Φ z.2 ^ 2) (volume.prod volume)
  --> j2 : Integrable (fun z => η z.1 ^ 2 * en Vt Φ z.2) (volume.prod volume)
  have le := integral_mono ((ins_int i _).2 (en_int pVt tT)) (j1.add j2) (by
    --> ⊢ (fun p => en Vt T (ins i p.1 p.2)) ≤ (fun z => (∑ k, d1 η k z.1 ^ 2 / 2 + ↑n * ε * η z.1 ^ 2) * Φ z.2 ^ 2) + fun z => η z.1 ^ 2 * en Vt Φ z.2
    rintro ⟨y,z⟩
    --> y : Space;  z : Cf n
    --> ⊢ (fun p => en Vt T (ins i p.1 p.2)) (y, z) ≤ (… + fun z => η z.1 ^ 2 * en Vt Φ z.2) (y, z)
    have v : (Vn y+∑ j, 1/‖z j-y‖)*T (ins i y z)^2 ≤ n*ε*T (ins i y z)^2 := by
      by_cases m : T (ins i y z) = 0
      --> m : T (ins i y z) = 0
      · simp [m]
      --> m : ¬T (ins i y z) = 0
      have : ∑ j, 1/‖z j-y‖ ≤ ∑ j : Fin n, ε := sum_le_sum fun j _ => by
        --> j : Fin n;  x✝ : j ∈ univ  ⊢ 1 / ‖z j - y‖ ≤ ε
        have := S _ m j; simp only [ins_s, ins_a] at this
        --> this : ‖z j‖ + 1 / ε ≤ ‖y‖
        have q := norm_sub_norm_le y (z j); rw [norm_sub_rev] at q
        --> q : ‖y‖ - ‖z j‖ ≤ ‖z j - y‖
        rw [one_div_le (by linarith) e]; /-> ⊢ 1 / ε ≤ ‖z j - y‖ -/ linarith
      simp only [sum_const, card_univ, Fintype.card_fin, nsmul_eq_mul] at this
      --> this : ∑ j, 1 / ‖z j - y‖ ≤ ↑n * ε
      exact mul_le_mul_of_nonneg_right (by linarith [Vn_le y]) (sq_nonneg _)
    simp only [Pi.add_apply, en_ins tT, ← d_sy tT]
    --> ⊢ ∑ x, d1 (fun y => T (ins i y z)) x y ^ 2 / 2 + en Vt (fun z => T (ins i y z)) z + (Vn y + ∑ j, 1 / ‖z j - y‖) * T (ins i y z) ^ 2 ≤ (∑ x, d1 η x y ^ 2 / 2 + ↑n * ε * η y ^ 2) * Φ z ^ 2 + η y ^ 2 * en Vt Φ z
    simp only [T, ins_s, rem_ins, en, dN_mul (differentiable_const _) h.d, d1_mul t.d (differentiable_const _)] at v ⊢
    --> v : (Vn y + ∑ j, 1 / ‖z j - y‖) * (η y * Φ z) ^ 2 ≤ ↑n * ε * (η y * Φ z) ^ 2
    --> ⊢ ∑ x, (η y * d1 (fun x => Φ z) x y + Φ z * d1 η x y) ^ 2 / 2 + (∑ x, ∑ x_1, (η y * dN Φ x x_1 z + Φ z * dN (fun x => η y) x x_1 z) ^ 2 / 2 + Vt z * (η y * Φ z) ^ 2) + (Vn y + ∑ j, 1 / ‖z j - y‖) * (η y * Φ z) ^ 2 ≤ … + η y ^ 2 * (∑ i, ∑ k, dN Φ i k z ^ 2 / 2 + Vt z * Φ z ^ 2)
    simp only [d1, dN, fderiv_fun_const, Pi.zero_apply, ContinuousLinearMap.zero_apply, mul_zero, add_zero, zero_add, mul_pow, mul_div_assoc, ← mul_sum] at v ⊢
    --> v : (Vn y + ∑ j, 1 / ‖z j - y‖) * (η y ^ 2 * Φ z ^ 2) ≤ ↑n * ε * (η y ^ 2 * Φ z ^ 2)
    --> ⊢ Φ z ^ 2 * ∑ i, (fderiv ℝ η y) (ee i) ^ 2 / 2 + (η y ^ 2 * ∑ i, ∑ i_1, (fderiv ℝ Φ z) (Pi.single i (ee i_1)) ^ 2 / 2 + Vt z * (η y ^ 2 * Φ z ^ 2)) + (Vn y + ∑ j, 1 / ‖z j - y‖) * (η y ^ 2 * Φ z ^ 2) ≤ (∑ x, (fderiv ℝ η y) (ee x) ^ 2 / 2 + ↑n * ε * η y ^ 2) * Φ z ^ 2 + η y ^ 2 * (∑ i, ∑ k, (fderiv ℝ Φ z) (Pi.single i (ee k)) ^ 2 / 2 + Vt z * Φ z ^ 2)
    linarith)
  --> le : ∫ (x : Space × Cf n), en Vt T (ins i x.1 x.2) ∂volume.prod volume ≤ ∫ (x : Space × Cf n), ((fun z => (∑ k, d1 η k z.1 ^ 2 / 2 + ↑n * ε * η z.1 ^ 2) * Φ z.2 ^ 2) + fun z => η z.1 ^ 2 * en Vt Φ z.2) x ∂volume.prod volume
  rw [ins_eq i (en Vt T), integral_add' j1 j2, integral_prod_mul (fun y => ∑ k, d1 η k y^2/2+n*ε*η y^2) (fun y => Φ y^2), integral_prod_mul (fun y => η y^2), integral_add (by tint t) (by tint t), integral_const_mul] at le
  --> le : ∫ (x : Cf (n + 1)), en Vt T x ≤ (∫ (a : Space), ∑ k, d1 η k a ^ 2 / 2 ∂volume + ↑n * ε * ∫ (a : Space), η a ^ 2 ∂volume) * ∫ (y : Cf n), Φ y ^ 2 ∂volume + (∫ (x : Space), η x ^ 2 ∂volume) * ∫ (y : Cf n), en Vt Φ y
  have q : ∫ x, T x^2 = (∫ y, η y^2)*∫ y, Φ y^2 := by
    rw [← ins_eq i, ← integral_prod_mul]; /-> ⊢ ∫ (p : Space × Cf n), T (ins i p.1 p.2) ^ 2 ∂volume.prod volume = ∫ (z : Space × Cf n), η z.1 ^ 2 * Φ z.2 ^ 2 ∂volume.prod volume -/ simp [T, mul_pow]
  rw [q] at M
  --> M : E * ((∫ (y : Space), η y ^ 2) * ∫ (y : Cf n), Φ y ^ 2) ≤ ∫ (x : Cf (n + 1)), en Vt T x
  apply le_of_mul_le_mul_left _ N
  --> ⊢ (∫ (y : Space), η y ^ 2) * (E * ∫ (x : Cf n), Φ x ^ 2) ≤ (∫ (y : Space), η y ^ 2) * ((∫ (x : Cf n), en Vt Φ x) + …)
  nlinarith [mul_le_mul_of_nonneg_right K (show 0 ≤ ∫ y, Φ y^2 by positivity)]

lemma en_mint {V ψ F : Cf n → ℝ} (p : Pot V) (h : Test ψ) (c : Continuous F) (E : ℝ) : Integrable fun x => F x*(en V ψ x-E*ψ x^2) := by
  have := cdN h.s; have := h.c
  --> this✝ : ∀ (i : Fin n) (k : Fin 3), Continuous (dN ψ i k);  this : Continuous ψ
  have : Integrable fun x => F x*(∑ i, ∑ k, dN ψ i k x^2/2-E*ψ x^2) := by tint h
  exact (this.add ((p.mul c).sq h)).cg fun x => by simp only [en, Pi.add_apply]; /-> x : Cf n  ⊢ F x * (∑ i, ∑ k, dN ψ i k x ^ 2 / 2 - E * ψ x ^ 2) + F x * V x * ψ x ^ 2 = F x * (∑ i, ∑ k, dN ψ i k x ^ 2 / 2 + V x * ψ x ^ 2 - E * ψ x ^ 2) -/ ring
lemma nearmin {sp : Fin n → Bool} {E} (L : Lower sp Vt E) {F : Cf n → ℝ} (s : ContDiff ℝ (⊤:ℕ∞) F) {C D : ℝ}
    (sy : ∀ i j x, F (x ∘ Equiv.swap i j) = F x) (b : ∀ x, F x ≤ C) (b' : ∀ x, ∑ i, ∑ k, dN F i k x^2 ≤ D) {δ : ℝ} (d : 0<δ) :
    ∃ ε > 0, ∀ ψ, Test ψ → Anti sp ψ → ∫ x, ψ x^2 = 1 → ∫ x, en Vt ψ x ≤ E+ε →
      ∫ x, (F x*(en Vt ψ x-E*ψ x^2)+ψ x/2*∑ i, ∑ k, dN F i k x*dN ψ i k x) ≤ 2*δ := by
  obtain ⟨t,⟨t1,t2⟩,t0⟩ : ∃ t : ℝ, (t*C<3/4 ∧ t*D<δ) ∧ 0<t := by
    have c (C : ℝ) : ContinuousAt (fun s : ℝ => s*C) 0 := by fun_prop
    exact (((((c C).eventually (gt_mem_nhds (by simp))).and ((c D).eventually (gt_mem_nhds (by simpa)))).filter_mono nhdsWithin_le_nhds).and (self_mem_nhdsWithin (s := Set.Ioi 0))).exists
  refine ⟨t*δ, by positivity, fun ψ h A N e => ?_⟩
  --> ψ : Cf n → ℝ;  h : Test ψ;  A : Anti sp ψ;  N : ∫ (x : Cf n), ψ x ^ 2 = 1
  --> e : ∫ (x : Cf n), en Vt ψ x ≤ E + t * δ
  have p x : 1/4 < 1-t*F x := by nlinarith [b x]
  let G := fun x => √(1-t*F x)
  have sG : ContDiff ℝ (⊤:ℕ∞) G := ContDiff.sqrt (by fun_prop) fun x => by linarith [p x]
  have dG := sG.differentiable (by simp)
  --> dG : Differentiable ℝ G
  have g2 x : G x*G x = 1-t*F x := Real.mul_self_sqrt (by linarith [p x])
  have g3 i k x : 2*G x*dN G i k x = -t*dN F i k x := by
    have := dN_mul dG dG i k x
    --> this : dN (fun x => G x * G x) i k x = G x * dN G i k x + G x * dN G i k x
    simp [g2, dN, fderiv_const_sub, fderiv_const_mul (s.differentiable (by simp) x)] at this
    --> this : -(t * (fderiv ℝ F x) (Pi.single i (ee k))) = G x * (fderiv ℝ G x) (Pi.single i (ee k)) + G x * (fderiv ℝ G x) (Pi.single i (ee k))
    unfold dN; /-> ⊢ 2 * G x * (fderiv ℝ G x) (Pi.single i (ee k)) = -t * (fderiv ℝ F x) (Pi.single i (ee k)) -/ linarith
  have M := L _ (h.mul sG) fun i j a b x => by simp only [G, sy, A i j a b, mul_neg]
  --> M : E * ∫ (x : Cf n), (G x * ψ x) ^ 2 ≤ ∫ (x : Cf n), en Vt (fun x => G x * ψ x) x
  have := h.c; have := cdN h.s; have := cdN s; have := sG.continuous
  --> this✝² : Continuous ψ;  this✝¹ : ∀ (i : Fin n) (k : Fin 3), Continuous (dN ψ i k)
  --> this✝ : ∀ (i : Fin n) (k : Fin 3), Continuous (dN F i k);  this : Continuous G
  have i1 : Integrable fun x => F x*(en Vt ψ x-E*ψ x^2)+ψ x/2*∑ i, ∑ k, dN F i k x*dN ψ i k x := (en_mint pVt h s.continuous E).add (by tint h)
  have i2 : Integrable fun x => E*(G x*ψ x)^2+(t*δ-E)*ψ x^2 := by tint h
  have le := integral_mono ((en_int pVt (h.mul sG)).add (i1.const_mul t)) ((en_int pVt h).add i2) (fun x => by
    --> x : Cf n
    --> ⊢ ((en Vt fun x => G x * ψ x) + fun x => t * (F x * (en Vt ψ x - E * ψ x ^ 2) + …)) x ≤ (en Vt ψ + fun x => E * (G x * ψ x) ^ 2 + (t * δ - E) * ψ x ^ 2) x
    have k : ∑ i, ∑ k, (dN (fun x => G x*ψ x) i k x^2/2+t*ψ x/2*(dN F i k x*dN ψ i k x)) ≤ ∑ i, ∑ k, (G x*G x*(dN ψ i k x^2/2)+(t*ψ x)^2*dN F i k x^2) := by
      refine sum_le_sum fun i _ => sum_le_sum fun k _ => ?_
      --> i : Fin n;  x✝¹ : i ∈ univ;  k : Fin 3;  x✝ : k ∈ univ
      --> ⊢ … + … ≤ G x * G x * (dN ψ i k x ^ 2 / 2) + (t * ψ x) ^ 2 * dN F i k x ^ 2
      have : dN G i k x^2/2 ≤ (-t*dN F i k x)^2 := by
        rw [← g3]; have := p x; rw [← g2] at this; /-> this : 1 / 4 < G x * G x  ⊢ dN G i k x ^ 2 / 2 ≤ (2 * G x * dN G i k x) ^ 2 -/ nlinarith [sq_nonneg (dN G i k x)]
      rw [dN_mul dG h.d]
      --> ⊢ (G x * dN ψ i k x + ψ x * dN G i k x) ^ 2 / 2 + … ≤ …
      linear_combination ψ x^2*this+ψ x/2*dN ψ i k x*g3 i k x
    simp only [sum_add_distrib, ← mul_sum, g2] at k
    --> k : ∑ x_1, ∑ x_2, dN (fun x => G x * ψ x) x_1 x_2 x ^ 2 / 2 + t * ψ x / 2 * ∑ i, ∑ i_1, dN F i i_1 x * dN ψ i i_1 x ≤ (1 - t * F x) * ∑ i, ∑ i_1, dN ψ i i_1 x ^ 2 / 2 + (t * ψ x) ^ 2 * ∑ i, ∑ i_1, dN F i i_1 x ^ 2
    simp only [Pi.add_apply, en]
    --> ⊢ ∑ i, ∑ k, dN (fun x => G x * ψ x) i k x ^ 2 / 2 + Vt x * (G x * ψ x) ^ 2 + t * (F x * (∑ i, ∑ k, dN ψ i k x ^ 2 / 2 + Vt x * ψ x ^ 2 - E * ψ x ^ 2) + …) ≤ ∑ i, ∑ k, dN ψ i k x ^ 2 / 2 + Vt x * ψ x ^ 2 + (E * (G x * ψ x) ^ 2 + (t * δ - E) * ψ x ^ 2)
    linear_combination k+(t*ψ x)^2*b' x+t*ψ x^2*t2.le+(Vt x-E)*ψ x^2*g2 x)
  --> le : ∫ (x : Cf n), ((en Vt fun x => G x * ψ x) + fun x => t * (F x * (en Vt ψ x - E * ψ x ^ 2) + ψ x / 2 * ∑ i, ∑ k, dN F i k x * dN ψ i k x)) x ≤ ∫ (x : Cf n), (en Vt ψ + fun x => E * (G x * ψ x) ^ 2 + (t * δ - E) * ψ x ^ 2) x
  rw [integral_add' (en_int pVt (h.mul sG)) (i1.const_mul t), integral_add' (en_int pVt h) i2, integral_const_mul,
    integral_add (f := fun x => E*(G x*ψ x)^2) (by tint h) (by tint h), integral_const_mul, integral_const_mul, N] at le
  --> le : (∫ (a : Cf n), en Vt (fun x => G x * ψ x) a) + t * ∫ (a : Cf n), F a * (en Vt ψ a - E * ψ a ^ 2) + ψ a / 2 * ∑ i, ∑ k, dN F i k a * dN ψ i k a ≤ (∫ (a : Cf n), en Vt ψ a) + ((E * ∫ (a : Cf n), (G a * ψ a) ^ 2) + (t * δ - E) * 1)
  apply le_of_mul_le_mul_left _ t0; /-> ⊢ t * ∫ (x : Cf n), F x * (en Vt ψ x - E * ψ x ^ 2) + ψ x / 2 * ∑ i, ∑ k, dN F i k x * dN ψ i k x ≤ t * (2 * δ) -/ linarith
lemma cutoff {sp : Fin n → Bool} {E} (L : Lower sp Vt E) {ψ : Cf n → ℝ} (s : ContDiff ℝ (⊤:ℕ∞) ψ) (A : Anti sp ψ)
    (i0 : Integrable fun x => ψ x^2) (i1 : ∀ i k, Integrable fun x => dN ψ i k x^2) (i2 : Integrable fun x => Vt x*ψ x^2) :
    E*∫ x, ψ x^2 ≤ ∫ x, en Vt ψ x := by
  obtain ⟨b,t,b0,b1,b2⟩ : ∃ b : Cf n → ℝ, Test b ∧ b 0 = 1 ∧ (∀ x, b x^2 ≤ 1) ∧ ∀ (σ : Equiv.Perm (Fin n)) x, b (x ∘ σ) = b x := by
    let b : ContDiffBump (0:Space) := ⟨1,2,one_pos,one_lt_two⟩
    refine ⟨fun x => ∏ i, b (x i),⟨contDiff_prod fun i _ => b.contDiff.comp (by fun_prop), ?_⟩, prod_eq_one fun i _ => b.one_of_mem_closedBall (by simp [b]),
      fun x => pow_le_one₀ (prod_nonneg fun _ _ => b.nonneg) (prod_le_one (fun _ _ => b.nonneg) fun _ _ => b.le_one), fun σ x => Equiv.prod_comp σ fun i => b (x i)⟩
    --> ⊢ HasCompactSupport fun x => ∏ i, ↑b (x i)
    refine .intro (isCompact_univ_pi fun _ => b.hasCompactSupport) fun x m => ?_
    --> x : Cf n;  m : x ∉ Set.univ.pi fun x => tsupport ↑b  ⊢ ∏ i, ↑b (x i) = 0
    simp only [Set.mem_univ_pi, not_forall] at m; obtain ⟨i,m⟩ := m
    --> i : Fin n;  m : x i ∉ tsupport ↑b
    exact prod_eq_zero (mem_univ i) (image_eq_zero_of_notMem_tsupport m)
  have bc := t.c; have dc := cdN t.s
  --> bc : Continuous b;  dc : ∀ (i : Fin n) (k : Fin 3), Continuous (dN b i k)
  have : ∀ i k, ∃ C, ∀ x, ‖dN b i k x^2‖ ≤ C := fun i k => (t.cs fun x _ h => by simp [dN,h]).exists_bound_of_continuous (by fun_prop)
  choose C hC using this
  --> C : Fin n → Fin 3 → ℝ;  hC : ∀ (i : Fin n) (k : Fin 3) (x : Cf n), ‖dN b i k x ^ 2‖ ≤ C i k
  have sb (r : ℝ) : ContDiff ℝ (⊤:ℕ∞) fun x => b (r • x) := t.s.comp (by fun_prop)
  have T (r : ℝ) (p : 0<r) : Test fun x => b (r • x)*ψ x := ⟨(sb r).mul s, (t.k.comp_smul p.ne').mul_right⟩
  have D (r : ℝ) i k x : dN (fun x => b (r • x)*ψ x) i k x = b (r • x)*dN ψ i k x+ψ x*(r*dN b i k (r • x)) := by
    rw [dN_mul ((sb r).differentiable (by simp)) (s.differentiable (by simp))]; /-> ⊢ b (r • x) * dN ψ i k x + ψ x * dN (fun x => b (r • x)) i k x = … -/ simp [dN, fderiv_comp_smul]
  have ev := Ioo_mem_nhdsGT (one_pos (α := ℝ))
  --> ev : Set.Ioo 0 1 ∈ nhdsWithin 0 (Set.Ioi 0)
  have sc := s.continuous
  --> sc : Continuous ψ
  have l1 : Filter.Tendsto (fun r : ℝ => ∫ x, (b (r • x)*ψ x)^2) (nhdsWithin 0 (Set.Ioi 0)) (nhds (∫ x, ψ x^2)) := by
    refine tendsto_integral_filter_of_dominated_convergence _ (.of_forall fun r => Continuous.aestronglyMeasurable (by fun_prop)) (.of_forall fun r => .of_forall fun x => ?_) i0 (.of_forall fun x => ?_)
    --> r : ℝ;  x : Cf n  ⊢ ‖(b (r • x) * ψ x) ^ 2‖ ≤ ψ x ^ 2
    · rw [Real.norm_of_nonneg (sq_nonneg _)]; /-> ⊢ (b (r • x) * ψ x) ^ 2 ≤ ψ x ^ 2 -/ linear_combination ψ x^2*b1 (r • x)
    --> x : Cf n
    --> ⊢ Filter.Tendsto (fun n_1 => (b (n_1 • x) * ψ x) ^ 2) (nhdsWithin 0 (Set.Ioi 0)) (nhds (ψ x ^ 2))
    · exact (Continuous.tendsto' (by fun_prop) 0 _ (by simp [b0])).mono_left nhdsWithin_le_nhds
  have l2 : Filter.Tendsto (fun r : ℝ => ∫ x, en Vt (fun x => b (r • x)*ψ x) x) (nhdsWithin 0 (Set.Ioi 0)) (nhds (∫ x, en Vt ψ x)) := by
    refine tendsto_integral_filter_of_dominated_convergence (fun x => ∑ i, ∑ k, (dN ψ i k x^2+C i k*ψ x^2)+‖Vt x*ψ x^2‖) ?_ ?_
      (Integrable.fun_add (integrable_finsetSum _ fun i _ => integrable_finsetSum _ fun k _ => by exact (i1 i k).fun_add (i0.const_mul (C i k))) i2.norm) (.of_forall fun x => ?_)
    --> ⊢ ∀ᶠ (n_1 : ℝ) in nhdsWithin 0 (Set.Ioi 0), AEStronglyMeasurable (en Vt fun x => b (n_1 • x) * ψ x) volume
    · filter_upwards [ev] with r p using (en_int pVt (T r p.1)).1
    --> ⊢ ∀ᶠ (n_1 : ℝ) in nhdsWithin 0 (Set.Ioi 0), ∀ᵐ (a : Cf n), ‖en Vt (fun x => b (n_1 • x) * ψ x) a‖ ≤ ∑ i, ∑ k, (dN ψ i k a ^ 2 + C i k * ψ a ^ 2) + ‖Vt a * ψ a ^ 2‖
    · filter_upwards [ev] with r p
      --> r : ℝ;  p : r ∈ Set.Ioo 0 1  ⊢ ∀ᵐ (a : Cf n), ‖en Vt (fun x => b (r • x) * ψ x) a‖ ≤ …
      refine .of_forall fun x => norm_add_le_of_le (norm_sum_le_of_le _ fun i _ => norm_sum_le_of_le _ fun k _ => ?_) ?_
      --> x : Cf n;  i : Fin n;  x✝¹ : i ∈ univ;  k : Fin 3;  x✝ : k ∈ univ
      --> ⊢ ‖dN (fun x => b (r • x) * ψ x) i k x ^ 2 / 2‖ ≤ dN ψ i k x ^ 2 + C i k * ψ x ^ 2
      · rw [Real.norm_of_nonneg (by positivity), D]
        --> ⊢ (b (r • x) * dN ψ i k x + ψ x * (r * dN b i k (r • x))) ^ 2 / 2 ≤ dN ψ i k x ^ 2 + C i k * ψ x ^ 2
        have := hC i k (r • x); rw [Real.norm_of_nonneg (sq_nonneg _)] at this
        --> this : dN b i k (r • x) ^ 2 ≤ C i k
        linear_combination dN ψ i k x^2*b1 (r • x)+ψ x^2*this+(ψ x*dN b i k (r • x))^2*pow_le_one₀ (n := 2) p.1.le p.2.le+1/2*sq_nonneg (b (r • x)*dN ψ i k x-ψ x*(r*dN b i k (r • x)))
      --> x : Cf n  ⊢ ‖Vt x * (fun x => b (r • x) * ψ x) x ^ 2‖ ≤ ‖Vt x * ψ x ^ 2‖
      · simp only [norm_mul (Vt x), Real.norm_of_nonneg (sq_nonneg _)]; /-> ⊢ ‖Vt x‖ * (b (r • x) * ψ x) ^ 2 ≤ ‖Vt x‖ * ψ x ^ 2 -/ linear_combination ‖Vt x‖*ψ x^2*b1 (r • x)
    --> x : Cf n
    --> ⊢ Filter.Tendsto (fun n_1 => en Vt (fun x => b (n_1 • x) * ψ x) x) (nhdsWithin 0 (Set.Ioi 0)) (nhds (en Vt ψ x))
    · simp only [en, D]
      --> ⊢ Filter.Tendsto (fun n_1 => ∑ x_1, ∑ x_2, (b (n_1 • x) * dN ψ x_1 x_2 x + ψ x * (n_1 * dN b x_1 x_2 (n_1 • x))) ^ 2 / 2 + Vt x * (b (n_1 • x) * ψ x) ^ 2) (nhdsWithin 0 (Set.Ioi 0)) (nhds (∑ i, ∑ k, dN ψ i k x ^ 2 / 2 + Vt x * ψ x ^ 2))
      exact (Continuous.tendsto' (by fun_prop) 0 _ (by simp [b0])).mono_left nhdsWithin_le_nhds
  refine le_of_tendsto_of_tendsto (l1.const_mul E) l2 ?_
  --> ⊢ (fun x => E * ∫ (x_1 : Cf n), (b (x • x_1) * ψ x_1) ^ 2) ≤ᶠ[nhdsWithin 0 (Set.Ioi 0)] fun r => ∫ (x : Cf n), en Vt (fun x => b (r • x) * ψ x) x
  filter_upwards [ev] with r p
  --> r : ℝ;  p : r ∈ Set.Ioo 0 1
  --> ⊢ E * ∫ (x : Cf n), (b (r • x) * ψ x) ^ 2 ≤ ∫ (x : Cf n), en Vt (fun x => b (r • x) * ψ x) x
  refine L _ (T r p.1) fun i j a c x => ?_
  --> i j : Fin n;  a : i ≠ j;  c : sp i = sp j;  x : Fin n → Space
  --> ⊢ b (r • x ∘ ⇑(Equiv.swap i j)) * ψ (x ∘ ⇑(Equiv.swap i j)) = -(b (r • x) * ψ x)
  simp only [A i j a c, mul_neg, ← b2 (Equiv.swap i j) (r • x)]; /-> ⊢ -(b (r • x ∘ ⇑(Equiv.swap i j)) * ψ x) = -(b ((r • x) ∘ ⇑(Equiv.swap i j)) * ψ x) -/ rfl
end
section
variable {X : Type} [MeasureSpace X] {f g : X → ℝ} {v w : ℝ}
structure HI (f : X → ℝ) (v : ℝ) : Prop where
  i : Integrable f
  e : ∫ x, f x = v
lemma HI.of (h : ∫ x, f x = v) (p : 0<v) : HI f v := ⟨.of_integral_ne_zero (h ▸ p.ne'), h⟩
lemma HI.cg (h : HI f v) (a : ∀ x, f x = g x) (b : v = w) : HI g w := by rwa [← funext a, ← b]
lemma HI.add (h : HI f v) (H : HI g w) : HI (fun x => f x+g x) (v+w) := ⟨h.i.add H.i, by rw [integral_add h.i H.i, h.e, H.e]⟩
lemma HI.mul (h : HI f v) (c : ℝ) : HI (fun x => c*f x) (c*v) := ⟨h.i.const_mul c, by rw [integral_const_mul, h.e]⟩
lemma HI.sum {ι} (s : Finset ι) {f : ι → X → ℝ} {v : ι → ℝ} (h : ∀ i ∈ s, HI (f i) (v i)) : HI (fun x => ∑ i ∈ s, f i x) (∑ i ∈ s, v i) :=
  ⟨integrable_finsetSum _ fun i m => (h i m).i, (integral_finsetSum _ fun i m => (h i m).i).trans (sum_congr rfl fun i m => (h i m).e)⟩
lemma HI.bil {ι} (s : Finset ι) (c d : ι → ℝ) {f : ι → X → ℝ} {W : X → ℝ} {v : ι → ι → ℝ} (h : ∀ a ∈ s, ∀ b ∈ s, HI (fun x => f a x*f b x*W x) (v a b)) :
    HI (fun x => (∑ a ∈ s, c a*f a x)*(∑ a ∈ s, d a*f a x)*W x) (∑ a ∈ s, ∑ b ∈ s, c a*d b*v a b) :=
  (HI.sum s fun a p => HI.sum s fun b q => (h a p b q).mul (c a*d b)).cg (fun x => by
    --> ⊢ ∑ i ∈ s, ∑ i_1 ∈ s, c i * d i_1 * (f i x * f i_1 x * W x) = ((∑ a ∈ s, c a * f a x) * ∑ a ∈ s, d a * f a x) * W x
    rw [sum_mul_sum]; simp only [sum_mul]; exact sum_congr rfl fun _ _ => sum_congr rfl fun _ _ => by ring) rfl
end
open Real in
def gs (t d : ℝ) : ℝ := exp (-d/t)/√(π*t)^3
open scoped Real
lemma gs_pos {t} (h : 0<t) (d) : 0<gs t d := by unfold gs; positivity
lemma nsq (y : Space) : ‖y‖^2 = y 0^2+y 1^2+y 2^2 := by simp [EuclideanSpace.norm_sq_eq, Fin.sum_univ_three]
def Ga (t : ℝ) (A y : Space) : ℝ := gs t (‖y-A‖^2)
def g1 (t a x : ℝ) : ℝ := Real.exp (-(x-a)^2/t)/√(π*t)
open ProbabilityTheory in
lemma g1_int {t} (h : 0<t) (a p q r : ℝ) : HI (fun x => g1 t a x*(p+q*x+r*(x-a)^2)) (p+q*a+r*(t/2)) := by
  obtain ⟨v,rfl⟩ : ∃ v : NNReal, t = 2*v := ⟨(t/2).toNNReal, by rw [Real.coe_toNNReal _ (by positivity)]; /-> ⊢ t = 2 * (t / 2) -/ ring⟩
  --> ⊢ HI (fun x => g1 (2 * ↑v) a x * (p + q * x + r * (x - a) ^ 2)) (p + q * a + r * (2 * ↑v / 2))
  have v0 : v ≠ 0 := by rintro rfl; /-> h : 0 < 2 * ↑0  ⊢ False -/ simp at h
  have e x : g1 (2*v) a x = gaussianPDFReal a v x := by
    unfold g1 gaussianPDFReal; rw [show π*(2*v) = 2*π*v by ring]; /-> ⊢ rexp (-(x - a) ^ 2 / (2 * ↑v)) / √(2 * π * ↑v) = (√(2 * π * ↑v))⁻¹ * rexp (-(x - a) ^ 2 / (2 * ↑v)) -/ ring
  have m : MemLp id 2 (gaussianReal a v) := memLp_id_gaussianReal 2
  have i1 : Integrable (fun x => q*x) (gaussianReal a v) := (m.integrable (by simp)).const_mul q
  have i2 : Integrable (fun x => r*(x-a)^2) (gaussianReal a v) := (m.sub (memLp_const a)).integrable_sq.const_mul r
  have i3 : Integrable (fun x => p+q*x) (gaussianReal a v) := (integrable_const p).add i1
  simp only [e]; constructor
  --> ⊢ Integrable (fun x => gaussianPDFReal a v x * (p + q * x + r * (x - a) ^ 2)) ℙ
  · have := i3.add i2
    --> this : Integrable ((fun x => p + q * x) + fun x => r * (x - a) ^ 2) (gaussianReal a v)
    rw [gaussianReal_of_var_ne_zero _ v0, integrable_withDensity_iff_integrable_smul' (measurable_gaussianPDF _ _) (.of_forall fun _ => gaussianPDF_lt_top)] at this
    --> this : Integrable (fun x => (gaussianPDF a v x).toReal • ((fun x => p + q * x) + fun x => r * (x - a) ^ 2) x) ℙ
    simpa using this
  --> ⊢ ∫ (x : ℝ), gaussianPDFReal a v x * (p + q * x + r * (x - a) ^ 2) = p + q * a + r * (2 * ↑v / 2)
  · refine (integral_gaussianReal_eq_integral_smul (f := fun x => p+q*x+r*(x-a)^2) v0).symm.trans ?_
    --> ⊢ ∫ (x : ℝ), p + q * x + r * (x - a) ^ 2 ∂gaussianReal a v = p + q * a + r * (2 * ↑v / 2)
    have := variance_id_gaussianReal (μ := a) (v := v)
    --> this : Var[id; gaussianReal a v] = ↑v
    rw [variance_eq_integral aemeasurable_id] at this; simp at this
    --> this : ∫ (ω : ℝ), (ω - a) ^ 2 ∂gaussianReal a v = ↑v
    rw [integral_add i3 i2, integral_add (integrable_const p) i1, integral_const_mul, integral_const_mul, this]; /-> ⊢ ∫ (a : ℝ), p ∂gaussianReal a v + q * ∫ (a : ℝ), a ∂gaussianReal a v + r * ↑v = p + q * a + r * (2 * ↑v / 2) -/ simp
lemma Ga_eq (t A y) : Ga t A y = ∏ k, g1 t (A k) (y k) := by
  simp only [Ga, gs, g1, nsq, Fin.prod_univ_three, PiLp.sub_apply, neg_add, add_div, Real.exp_add]; ring
lemma HI.p3 {f : Fin 3 → ℝ → ℝ} {v : Fin 3 → ℝ} (h : ∀ k, HI (f k) (v k)) : HI (fun y : Space => ∏ k, f k (y k)) (∏ k, v k) := by
  have m := EuclideanSpace.volume_preserving_symm_measurableEquiv_toLp (Fin 3)
  refine ⟨m.integrable_comp_of_integrable (Integrable.fintype_prod fun k => (h k).i), (m.integral_comp' fun y => ∏ k, f k (y k)).trans ?_⟩
  rw [integral_fintype_prod_volume_eq_prod]; simp only [(h _).e]
lemma Ga_int {t} (h : 0<t) (A) : HI (Ga t A) 1 := (HI.p3 fun k => g1_int h (A k) 1 0 0).cg (by simp [Ga_eq]) (by simp)
lemma Ga_mom {t} (h : 0<t) (A k) (a b : ℝ) : HI (fun y => Ga t A y*((y k-a)*(y k-b))) (t/2+(A k-a)*(A k-b)) := by
  refine (HI.p3 fun j => g1_int h (A j) (if j=k then a*b-A k^2 else 1) (if j=k then 2*A k-a-b else 0) (if j=k then 1 else 0)).cg (fun y => ?_) ?_
  --> y : Space
  --> ⊢ ∏ k_1, g1 t (A.ofLp k_1) (y.ofLp k_1) * ((if k_1 = k then a * b - A.ofLp k ^ 2 else 1) + (if k_1 = k then 2 * A.ofLp k - a - b else 0) * y.ofLp k_1 + (if k_1 = k then 1 else 0) * (y.ofLp k_1 - A.ofLp k_1) ^ 2) = …
  · rw [prod_mul_distrib, Ga_eq]; congr 1; rw [Fintype.prod_eq_single k (by simp +contextual)]; simp; /-> ⊢ a * b - A.ofLp k ^ 2 + (2 * A.ofLp k - a - b) * y.ofLp k + (y.ofLp k - A.ofLp k) ^ 2 = (y.ofLp k - a) * (y.ofLp k - b) -/ ring
  --> ⊢ ∏ k_1, ((if k_1 = k then a * b - A.ofLp k ^ 2 else 1) + (if k_1 = k then 2 * A.ofLp k - a - b else 0) * A.ofLp k_1 + (if k_1 = k then 1 else 0) * (t / 2)) = t / 2 + (A.ofLp k - a) * (A.ofLp k - b)
  · rw [Fintype.prod_eq_single k (by simp +contextual)]; simp; /-> ⊢ a * b - A.ofLp k ^ 2 + (2 * A.ofLp k - a - b) * A.ofLp k + t / 2 = t / 2 + (A.ofLp k - a) * (A.ofLp k - b) -/ ring
def mid (s t : ℝ) (A B : Space) : Space := WithLp.toLp 2 fun k => (t*A k+s*B k)/(s+t)
lemma Ga_mul {s t} (a : 0<s) (b : 0<t) (A B y) : Ga s A y*Ga t B y = gs (s+t) (‖A-B‖^2)*Ga (s*t/(s+t)) (mid s t A B) y := by
  simp only [Ga, gs, div_mul_div_comm, ← Real.exp_add, ← mul_pow]; congr 2
  · simp only [nsq, mid, PiLp.sub_apply]; field_simp; ring
  · rw [← Real.sqrt_mul (by positivity), ← Real.sqrt_mul (by positivity)]; congr 1; field_simp
lemma Ga_ov {s t} (a : 0<s) (b : 0<t) (A B) : HI (fun y => Ga s A y*Ga t B y) (gs (s+t) (‖A-B‖^2)) :=
  ((Ga_int (by positivity) _).mul _).cg (fun y => (Ga_mul a b A B y).symm) (mul_one _)
lemma kr_pos {t} (h : 0<t) (d) : 0<kr t d :=
  mul_pos (by positivity) (intervalIntegral.intervalIntegral_pos_of_pos (Continuous.intervalIntegrable (by fun_prop) _ _) (by simp [Real.exp_pos]) one_pos)
lemma kr_anti {t} (t0 : 0<t) {d e : ℝ} (h : d ≤ e) : kr t e ≤ kr t d := by
  refine mul_le_mul_of_nonneg_left (intervalIntegral.integral_mono zero_le_one (Continuous.intervalIntegrable (by fun_prop) _ _) (Continuous.intervalIntegrable (by fun_prop) _ _) fun x => ?_) (by positivity)
  simp; gcongr
@[fun_prop] lemma kr_c (t) : Continuous (kr t) := by unfold kr boys; fun_prop
def KK (t d : ℝ) : ℝ := ∫ τ in Set.Ioi 0, π*gs (τ+t) d
lemma KK_kr {t} (h : 0<t) (d) : KK t d = kr t d := …  -- left out, as it's proved elsewhere
lemma KK_0 {r : ℝ} (h : 0<r) : KK 0 (r^2) = 1/r := …  -- left out, as it's proved elsewhere
lemma KK_i {t} (h : 0<t) (d) : IntegrableOn (fun τ => π*gs (τ+t) d) (Set.Ioi 0) :=
  Integrable.of_integral_ne_zero ((KK_kr h d).trans_ne (kr_pos h d).ne')
lemma kr_le {t r : ℝ} (h : 0<t) (p : 0<r) : kr t (r^2) ≤ 1/r := …  -- left out, as it's proved elsewhere
lemma Ga_KK {s t} (a : 0<s) (b : 0≤t) (A B : Space) : ∫ y, Ga s A y*KK t (‖y-B‖^2) = kr (s+t) (‖A-B‖^2) := by
  have k τ (p : τ ∈ Set.Ioi 0) : HI (fun y => Ga s A y*(π*gs (τ+t) (‖y-B‖^2))) (π*gs (τ+(s+t)) (‖A-B‖^2)) :=
    ((Ga_ov a (add_pos_of_pos_of_nonneg p b) A B).mul π).cg (fun y => by unfold Ga; ring) (by rw [add_left_comm])
  rw [← KK_kr (by positivity)]; simp only [KK, ← integral_const_mul]
  --> ⊢ ∫ (y : Space), ∫ (a : ℝ) in Set.Ioi 0, Ga s A y * (π * gs (a + t) (‖y - B‖ ^ 2)) = ∫ (τ : ℝ) in Set.Ioi 0, π * gs (τ + (s + t)) (‖A - B‖ ^ 2)
  rw [integral_integral_swap]
  --> ⊢ ∫ (y : ℝ) in Set.Ioi 0, ∫ (x : Space), Ga s A x * (π * gs (y + t) (‖x - B‖ ^ 2)) = …
  · exact setIntegral_congr_fun measurableSet_Ioi fun τ p => (k τ p).e
  --> ⊢ Integrable (Function.uncurry fun y a => …) (volume.prod (volume.restrict (Set.Ioi 0)))
  rw [integrable_prod_iff' (Measurable.aestronglyMeasurable (by unfold Ga gs; /-> ⊢ Measurable (Function.uncurry fun y a => rexp (-‖y - A‖ ^ 2 / s) / √(π * s) ^ 3 * (π * (rexp (-‖y - B‖ ^ 2 / (a + t)) / √(π * (a + t)) ^ 3))) -/ fun_prop))]
  --> ⊢ (∀ᵐ (y : ℝ) ∂volume.restrict (Set.Ioi 0), Integrable (fun x => Function.uncurry (fun y a => …) (x, y)) volume) ∧ Integrable (fun y => ∫ (x : Space), ‖Function.uncurry (fun y a => Ga s A y * (π * gs (a + t) (‖y - B‖ ^ 2))) (x, y)‖) (volume.restrict (Set.Ioi 0))
  refine ⟨(ae_restrict_mem measurableSet_Ioi).mono fun τ p => (k τ p).i, (KK_i (t := s+t) (by positivity) (‖A-B‖^2)).congr_fun (fun τ p => ?_) measurableSet_Ioi⟩
  --> τ : ℝ;  p : τ ∈ Set.Ioi 0
  --> ⊢ (fun τ => π * gs (τ + (s + t)) (‖A - B‖ ^ 2)) τ = ∫ (x : Space), ‖Function.uncurry … (x, τ)‖
  exact (k τ p).e.symm.trans (icongr fun y => (Real.norm_of_nonneg (by unfold Ga gs; positivity)).symm)
lemma Ga_coul {s} (a : 0<s) (A B : Space) : HI (fun y => Ga s A y*(1/‖y-B‖)) (kr s (‖A-B‖^2)) := by
  have := Ga_KK a le_rfl A B; rw [add_zero] at this
  --> this : ∫ (y : Space), Ga s A y * KK 0 (‖y - B‖ ^ 2) = kr s (‖A - B‖ ^ 2)
  refine .of (Eq.trans (integral_congr_ae ?_) this) (kr_pos a _)
  --> ⊢ (fun x => Ga s A x * (1 / ‖x - B‖)) =ᵐ[volume] fun a => Ga s A a * KK 0 (‖a - B‖ ^ 2)
  filter_upwards [Measure.ae_ne volume B] with y h
  --> y : Space;  h : y ≠ B  ⊢ Ga s A y * (1 / ‖y - B‖) = Ga s A y * KK 0 (‖y - B‖ ^ 2)
  rw [KK_0 (norm_sub_pos_iff.2 h)]
lemma Ga_eri {s t} (a : 0<s) (b : 0<t) (A B : Space) : HI (fun p : Space × Space => Ga s A p.1*(Ga t B p.2*(1/‖p.2-p.1‖))) (kr (s+t) (‖A-B‖^2)) := by
  have k y := (Ga_coul b B y).mul (Ga s A y)
  --> k : ∀ (y : Space), HI (fun x => Ga s A y * (Ga t B x * (1 / ‖x - y‖))) (Ga s A y * kr t (‖B - y‖ ^ 2))
  have l := HI.of (Ga_KK a b.le A B) (kr_pos (by positivity) _)
  --> l : HI (fun x => Ga s A x * KK t (‖x - B‖ ^ 2)) (kr (s + t) (‖A - B‖ ^ 2))
  simp only [KK_kr b] at l; simp only [norm_sub_rev B] at k
  --> l : HI (fun x => Ga s A x * kr t (‖x - B‖ ^ 2)) (kr (s + t) (‖A - B‖ ^ 2))
  --> k : ∀ (y : Space), HI (fun x => Ga s A y * (Ga t B x * (1 / ‖x - y‖))) (Ga s A y * kr t (‖y - B‖ ^ 2))
  have i : Integrable (fun p : Space × Space => Ga s A p.1*(Ga t B p.2*(1/‖p.2-p.1‖))) (volume.prod volume) := by
    rw [integrable_prod_iff (Measurable.aestronglyMeasurable (by unfold Ga gs; /-> ⊢ Measurable fun p => rexp (-‖p.1 - A‖ ^ 2 / s) / √(π * s) ^ 3 * (rexp (-‖p.2 - B‖ ^ 2 / t) / √(π * t) ^ 3 * (1 / ‖p.2 - p.1‖)) -/ fun_prop))]
    --> ⊢ (∀ᵐ (x : Space), Integrable (fun y => Ga s A (x, y).1 * (Ga t B (x, y).2 * (1 / ‖(x, y).2 - (x, y).1‖))) volume) ∧ Integrable (fun x => ∫ (y : Space), ‖Ga s A (x, y).1 * (Ga t B (x, y).2 * (1 / ‖(x, y).2 - (x, y).1‖))‖) volume
    exact ⟨.of_forall fun y => (k y).i, l.i.cg fun y => (k y).e.symm.trans (icongr fun y => (Real.norm_of_nonneg (by unfold Ga gs; positivity)).symm)⟩
  exact ⟨i, (integral_prod _ i).trans ((icongr fun y => (k y).e).trans l.e)⟩
lemma kr_psd {ι} [Fintype ι] (c t : ι → ℝ) (A : ι → Space) (h : ∀ a, 0<t a) : 0 ≤ ∑ a, ∑ b, c a*c b*kr (t a+t b) (‖A a-A b‖^2) := …  -- left out, as it's proved elsewhere
lemma onsager {n m} (x : Cf n) (hx : ∀ i j, j ≠ i → x i ≠ x j) (s : Fin n → ℝ) (hs : ∀ i, 0<s i) (c t : Fin m → ℝ) (A : Fin m → Space) (ht : ∀ a, 0<t a) :
    ∑ i, (∑ k, c k*kr (s i+t k) (‖x i-A k‖^2)-kr (s i+s i) 0/2) ≤ Ve x+(∑ a, ∑ b, c a*c b*kr (t a+t b) (‖A a-A b‖^2))/2 := by
  have P := kr_psd (Sum.elim (fun _ => -1) c) (Sum.elim s t) (Sum.elim x A) (by simp [hs, ht])
  --> P : 0 ≤ ∑ a, ∑ b, Sum.elim (fun x => -1) c a * Sum.elim (fun x => -1) c b * kr (Sum.elim s t a + Sum.elim s t b) (‖Sum.elim x A a - Sum.elim x A b‖ ^ 2)
  simp only [Fintype.sum_sum_type, Sum.elim_inl, Sum.elim_inr, sum_add_distrib, neg_mul, mul_neg, one_mul, mul_one, neg_neg, sum_neg_distrib] at P
  --> P : 0 ≤ -(-∑ x_1, ∑ x_2, kr (s x_1 + s x_2) (‖x x_1 - x x_2‖ ^ 2) + ∑ a₂, ∑ x_1, c a₂ * kr (t a₂ + s x_1) (‖A a₂ - x x_1‖ ^ 2)) + (-∑ x_1, ∑ x_2, c x_2 * kr (s x_1 + t x_2) (‖x x_1 - A x_2‖ ^ 2) + ∑ a₂, ∑ a₂_1, c a₂ * c a₂_1 * kr (t a₂ + t a₂_1) (‖A a₂ - A a₂_1‖ ^ 2))
  have e : ∑ k, ∑ i, c k*kr (t k+s i) (‖A k-x i‖^2) = ∑ i, ∑ k, c k*kr (s i+t k) (‖x i-A k‖^2) := by
    rw [sum_comm]; /-> ⊢ ∑ y, ∑ x_1, c x_1 * kr (t x_1 + s y) (‖A x_1 - x y‖ ^ 2) = ∑ i, ∑ k, c k * kr (s i + t k) (‖x i - A k‖ ^ 2) -/ simp only [add_comm, norm_sub_rev]
  have l : ∑ i, ∑ j, kr (s i+s j) (‖x i-x j‖^2) ≤ ∑ i, ∑ j, (1/‖x i-x j‖+if j=i then kr (s i+s i) 0 else 0) := sum_le_sum fun i _ => sum_le_sum fun j _ => by
    --> i : Fin n;  x✝¹ : i ∈ univ;  j : Fin n;  x✝ : j ∈ univ
    --> ⊢ kr (s i + s j) (‖x i - x j‖ ^ 2) ≤ 1 / ‖x i - x j‖ + if j = i then kr (s i + s i) 0 else 0
    split_ifs with h
    --> h : j = i  ⊢ kr (s i + s j) (‖x i - x j‖ ^ 2) ≤ 1 / ‖x i - x j‖ + kr (s i + s i) 0
    · simp [h]
    --> h : ¬j = i  ⊢ kr (s i + s j) (‖x i - x j‖ ^ 2) ≤ 1 / ‖x i - x j‖ + 0
    · simpa using kr_le (add_pos (hs i) (hs j)) (norm_sub_pos_iff.2 (hx i j h))
  simp only [sum_add_distrib, sum_ite_eq', mem_univ, if_true] at l
  --> l : ∑ i, ∑ j, kr (s i + s j) (‖x i - x j‖ ^ 2) ≤ ∑ x_1, ∑ x_2, 1 / ‖x x_1 - x x_2‖ + ∑ x, kr (s x + s x) 0
  rw [sum_sub_distrib, ← sum_div, Ve]; /-> ⊢ ∑ x_1, ∑ k, c k * kr (s x_1 + t k) (‖x x_1 - A k‖ ^ 2) - (∑ i, kr (s i + s i) 0) / 2 ≤ 1 / 2 * ∑ i, ∑ j, 1 / ‖x i - x j‖ + … -/ linarith
@[fun_prop] lemma Ga_cd (t A) : ContDiff ℝ (⊤:ℕ∞) (Ga t A) := by unfold Ga gs; simp only [nsq]; fun_prop
lemma d1_rad {F : ℝ → ℝ} {F' : ℝ} (A y : Space) (h : HasDerivAt F F' (‖y-A‖^2)) (k) : d1 (fun y => F (‖y-A‖^2)) k y = 2*F'*(y k-A k) := by
  have := (h.comp_hasFDerivAt y ((hasFDerivAt_id y).sub_const A).norm_sq).fderiv
  --> this : fderiv ℝ (F ∘ fun x => ‖id x - A‖ ^ 2) y = F' • 2 • (innerSL ℝ) (id y - A) ∘SL ContinuousLinearMap.id ℝ Space
  simp only [Function.comp_def, id] at this
  --> this : fderiv ℝ (fun x => F (‖x - A‖ ^ 2)) y = F' • 2 • (innerSL ℝ) (y - A) ∘SL ContinuousLinearMap.id ℝ Space
  simp [d1, this, ee, EuclideanSpace.inner_single_right]; /-> ⊢ F' * (2 * (y.ofLp k - A.ofLp k)) = 2 * F' * (y.ofLp k - A.ofLp k) -/ ring
lemma Ga_d (t A k y) : d1 (Ga t A) k y = -2/t*(y k-A k)*Ga t A y := by
  refine (d1_rad (F := gs t) A y (((hasDerivAt_neg' _).div_const t).exp.div_const _) k).trans ?_
  unfold Ga gs; ring
lemma Ga_kin {s t} (a : 0<s) (b : 0<t) (A B k) : HI (fun y => d1 (Ga s A) k y*d1 (Ga t B) k y*1) (gs (s+t) (‖A-B‖^2)*(2/(s+t)-4*(A k-B k)^2/(s+t)^2)) := by
  refine ((Ga_mom (t := s*t/(s+t)) (by positivity) (mid s t A B) k (A k) (B k)).mul (4/s/t*gs (s+t) (‖A-B‖^2))).cg (fun y => ?_) ?_
  --> y : Space
  --> ⊢ 4 / s / t * gs (s + t) (‖A - B‖ ^ 2) * (Ga (s * t / (s + t)) (mid s t A B) y * ((y.ofLp k - A.ofLp k) * (y.ofLp k - B.ofLp k))) = …
  · simp only [Ga_d]; /-> ⊢ … = -2 / s * (y.ofLp k - A.ofLp k) * Ga s A y * (-2 / t * (y.ofLp k - B.ofLp k) * Ga t B y) * 1 -/ linear_combination -(4/s/t*(y k-A k)*(y k-B k))*Ga_mul a b A B y
  --> ⊢ 4 / s / t * gs (s + t) (‖A - B‖ ^ 2) * (s * t / (s + t) / 2 + ((mid s t A B).ofLp k - A.ofLp k) * ((mid s t A B).ofLp k - B.ofLp k)) = gs (s + t) (‖A - B‖ ^ 2) * …
  · simp only [mid]; field_simp; /-> ⊢ 4 * gs (s + t) (‖A - B‖ ^ 2) * (s * t * (s + t) + 2 * (t * A.ofLp k + s * B.ofLp k - (s + t) * A.ofLp k) * (t * A.ofLp k + s * B.ofLp k - (s + t) * B.ofLp k)) = s * t * gs (s + t) (‖A - B‖ ^ 2) * 2 * ((s + t) * 2 - 4 * (A.ofLp k - B.ofLp k) ^ 2) -/ ring
section
variable {n : ℕ}
lemma HI.pn {f : Fin n → Space → ℝ} {v : Fin n → ℝ} (h : ∀ k, HI (f k) (v k)) : HI (fun x : Cf n => ∏ k, f k (x k)) (∏ k, v k) := …  -- left out, as it's much like another proof
lemma HI.one (i : Fin (n+1)) {f : Space → ℝ} {g : Cf n → ℝ} {v w} (a : HI f v) (b : HI g w) : HI (fun x : Cf (n+1) => f (x i)*g (rem i x)) (v*w) := by
  constructor
  --> ⊢ Integrable (fun x => f (x i) * g (rem i x)) volume
  · rw [← ins_int i]; /-> ⊢ Integrable (fun p => f (ins i p.1 p.2 i) * g (rem i (ins i p.1 p.2))) (volume.prod volume) -/ simpa using a.i.mul_prod b.i
  --> ⊢ ∫ (x : Cf (n + 1)), f (x i) * g (rem i x) = v * w
  · rw [← ins_eq i]; /-> ⊢ ∫ (p : Space × Cf n), f (ins i p.1 p.2 i) * g (rem i (ins i p.1 p.2)) ∂volume.prod volume = v * w -/ simp [integral_prod_mul, a.e, b.e]
lemma HI.two (i : Fin (n+2)) (j : Fin (n+1)) {f : Space × Space → ℝ} {g : Cf n → ℝ} {v w} (a : HI f v) (b : HI g w) :
    HI (fun x : Cf (n+2) => f (x i, x (i.succAbove j))*g (rem j (rem i x))) (v*w) := by
  let e : Cf (n+2) ≃ᵐ (Space × Space) × Cf n := ((MeasurableEquiv.piFinSuccAbove (fun _ => Space) i).trans
    ((MeasurableEquiv.refl Space).prodCongr (MeasurableEquiv.piFinSuccAbove (fun _ => Space) j))).trans MeasurableEquiv.prodAssoc.symm
  have m : MeasurePreserving e := (volume_preserving_prodAssoc.symm _).comp (((MeasurePreserving.id volume).prod (volume_preserving_piFinSuccAbove (fun _ => Space) j)).comp (volume_preserving_piFinSuccAbove (fun _ => Space) i))
  exact ⟨m.integrable_comp_of_integrable (a.i.mul_prod b.i), (m.integral_comp' fun p => f p.1*g p.2).trans ((integral_prod_mul f g).trans (by rw [a.e,b.e]))⟩
def GP (sp : Fin n → Bool) : Finset (Equiv.Perm (Fin n)) := univ.filter fun σ => ∀ i, sp (σ i) = sp i
lemma mGP {sp : Fin n → Bool} {σ} : σ ∈ GP sp ↔ ∀ i, sp (σ i) = sp i := by simp [GP]
def sg (σ : Equiv.Perm (Fin n)) : ℝ := ((Equiv.Perm.sign σ : ℤ) : ℝ)
lemma sg2 (σ : Equiv.Perm (Fin n)) : sg σ*sg σ = 1 := by
  rcases Int.units_eq_one_or (Equiv.Perm.sign σ) with h | h <;> simp [sg,h]
lemma sgs (σ : Equiv.Perm (Fin n)) {i j} (h : i ≠ j) : sg (σ*Equiv.swap i j) = -sg σ := by simp [sg,h]
lemma GPs {sp : Fin n → Bool} {σ} (m : σ ∈ GP sp) (i j) : σ*Equiv.swap i j ∈ GP sp ↔ sp i = sp j := by
  simp only [mGP, Equiv.Perm.mul_apply, mGP.1 m]
  exact ⟨fun h => by simpa using h j, fun h k => by rw [Equiv.swap_apply_def]; grind⟩
def sla (sp : Fin n → Bool) (φ : Fin n → Space → ℝ) (x : Cf n) : ℝ := ∑ σ ∈ GP sp, sg σ*∏ k, φ (σ k) (x k)
lemma sla_anti (sp) (φ : Fin n → Space → ℝ) : Anti sp (sla sp φ) := fun i j h e x => by
  --> ⊢ sla sp φ (x ∘ ⇑(Equiv.swap i j)) = -sla sp φ x
  unfold sla; rw [← sum_neg_distrib]
  --> ⊢ ∑ σ ∈ GP sp, sg σ * ∏ k, φ (σ k) ((x ∘ ⇑(Equiv.swap i j)) k) = ∑ x_1 ∈ GP sp, -(sg x_1 * ∏ k, φ (x_1 k) (x k))
  refine sum_equiv (Equiv.mulRight (Equiv.swap i j)) (fun σ => ⟨fun m => (GPs m i j).2 e, fun m => by simpa using (GPs m i j).2 e⟩) fun σ _ => ?_
  --> σ : Equiv.Perm (Fin n);  x✝ : σ ∈ GP sp
  --> ⊢ … = -(sg ((Equiv.mulRight (Equiv.swap i j)) σ) * ∏ k, φ (((Equiv.mulRight (Equiv.swap i j)) σ) k) (x k))
  simp only [Equiv.coe_mulRight, sgs σ h, neg_mul, neg_neg]; congr 1
  --> ⊢ ∏ k, φ (σ k) ((x ∘ ⇑(Equiv.swap i j)) k) = ∏ k, φ ((σ * Equiv.swap i j) k) (x k)
  exact Fintype.prod_equiv (Equiv.swap i j) _ _ (by simp)
def ON (sp : Fin n → Bool) (φ : Fin n → Space → ℝ) := ∀ a b, sp a = sp b → HI (fun y => φ a y*φ b y) (if a=b then 1 else 0)
lemma perm2 (σ τ : Equiv.Perm (Fin n)) (i j) (h : ∀ k, k ≠ i → k ≠ j → σ k = τ k) : τ = σ ∨ τ = σ*Equiv.swap i j := …  -- left out, as it's proved elsewhere
lemma sla1 {sp} {φ : Fin (n+1) → Space → ℝ} (o : ON sp φ) (i : Fin (n+1)) {u : Fin (n+1) → Space → ℝ} {W : Space → ℝ} {m : _ → _ → ℝ}
    (h : ∀ a b, HI (fun y => u a y*u b y*W y) (m a b)) :
    HI (fun x : Cf (n+1) => (∑ σ ∈ GP sp, sg σ*(u (σ i) (x i)*∏ k, φ (σ (i.succAbove k)) (x (i.succAbove k))))^2*W (x i)) (∑ σ ∈ GP sp, m (σ i) (σ i)) := by
  simp only [sq]
  --> ⊢ HI (fun x => (… * ∑ σ ∈ GP sp, sg σ * (u (σ i) (x i) * ∏ k, φ (σ (i.succAbove k)) (x (i.succAbove k)))) * W (x i)) (∑ σ ∈ GP sp, m (σ i) (σ i))
  refine (HI.bil (GP sp) sg sg (v := fun σ τ => if τ = σ then m (σ i) (σ i) else 0) fun σ a τ b => ?_).cg (fun _ => rfl) (sum_congr rfl fun σ a => by simp [a, sg2])
  --> σ : Equiv.Perm (Fin (n + 1));  a : σ ∈ GP sp;  τ : Equiv.Perm (Fin (n + 1));  b : τ ∈ GP sp
  --> ⊢ HI (fun x => … * (u (τ i) (x i) * ∏ k, φ (τ (i.succAbove k)) (x (i.succAbove k))) * W (x i)) (if τ = σ then m (σ i) (σ i) else 0)
  refine (HI.one i (h (σ i) (τ i)) (HI.pn fun k => o (σ (i.succAbove k)) (τ (i.succAbove k)) (by rw [mGP.1 a, mGP.1 b]))).cg (fun x => by simp only [rem, prod_mul_distrib]; ring) ?_
  --> ⊢ (m (σ i) (τ i) * ∏ k, if σ (i.succAbove k) = τ (i.succAbove k) then 1 else 0) = if τ = σ then m (σ i) (σ i) else 0
  by_cases e : τ = σ
  --> e : τ = σ
  · simp [e]
  --> e : ¬τ = σ
  rw [if_neg e, Fintype.prod_boole, if_neg, mul_zero]
  --> ⊢ ¬∀ (i_1 : Fin n), σ (i.succAbove i_1) = τ (i.succAbove i_1)
  intro H
  --> H : ∀ (i_1 : Fin n), σ (i.succAbove i_1) = τ (i.succAbove i_1)  ⊢ False
  have := perm2 σ τ i i fun k p _ => by obtain ⟨k,rfl⟩ := Fin.exists_succAbove_eq p; /-> k : Fin n;  p x✝ : i.succAbove k ≠ i  ⊢ σ (i.succAbove k) = τ (i.succAbove k) -/ exact H k
  --> this : τ = σ ∨ τ = σ * Equiv.swap i i
  simp [e, ← Equiv.Perm.one_def] at this
lemma sla2 {sp} {φ : Fin (n+2) → Space → ℝ} (o : ON sp φ) (i j : Fin (n+2)) {m : _ → _ → _ → _ → ℝ}
    (h : ∀ a b c d, HI (fun p : Space × Space => φ a p.1*φ b p.1*(φ c p.2*φ d p.2*(1/‖p.1-p.2‖))) (m a b c d)) :
    HI (fun x => sla sp φ x^2*(1/‖x i-x j‖)) (∑ σ ∈ GP sp, (m (σ i) (σ i) (σ j) (σ j)-if sp (σ i) = sp (σ j) then m (σ i) (σ j) (σ j) (σ i) else 0)) := by
  by_cases ji : j = i
  --> ji : j = i
  · constructor <;> simp [ji]
  --> ji : ¬j = i
  simp only [sq, sla]
  --> ⊢ HI (fun x => ((∑ σ ∈ GP sp, sg σ * ∏ k, φ (σ k) (x k)) * ∑ σ ∈ GP sp, sg σ * ∏ k, φ (σ k) (x k)) * (1 / ‖x i - x j‖)) …
  refine (HI.bil (GP sp) sg sg (v := fun σ τ => m (σ i) (τ i) (σ j) (τ j)*((if τ = σ then 1 else 0)+if τ = σ*Equiv.swap i j then 1 else 0)) fun σ a τ b => ?_).cg (fun _ => rfl) (sum_congr rfl fun σ a => ?_)
  --> σ : Equiv.Perm (Fin (n + 2));  a : σ ∈ GP sp;  τ : Equiv.Perm (Fin (n + 2));  b : τ ∈ GP sp
  --> ⊢ HI (fun x => ((∏ k, φ (σ k) (x k)) * ∏ k, φ (τ k) (x k)) * (1 / ‖x i - x j‖)) (m (σ i) (τ i) (σ j) (τ j) * ((if τ = σ then 1 else 0) + if τ = σ * Equiv.swap i j then 1 else 0))
  · obtain ⟨j,rfl⟩ := Fin.exists_succAbove_eq ji
    --> j : Fin (n + 1);  ji : ¬i.succAbove j = i
    --> ⊢ HI (fun x => … * (1 / ‖x i - x (i.succAbove j)‖)) (m (σ i) (τ i) (σ (i.succAbove j)) (τ (i.succAbove j)) * ((if τ = σ then 1 else 0) + if τ = σ * Equiv.swap i (i.succAbove j) then 1 else 0))
    refine (HI.two i j (h (σ i) (τ i) (σ (i.succAbove j)) (τ (i.succAbove j))) (HI.pn fun k => o (σ (i.succAbove (j.succAbove k))) (τ (i.succAbove (j.succAbove k))) (by rw [mGP.1 a, mGP.1 b]))).cg
      (fun x => by simp only [rem, prod_mul_distrib, Fin.prod_univ_succAbove _ i, Fin.prod_univ_succAbove _ j]; ring) ?_
    --> ⊢ (… * ∏ k, if σ (i.succAbove (j.succAbove k)) = τ (i.succAbove (j.succAbove k)) then 1 else 0) = m (σ i) (τ i) (σ (i.succAbove j)) (τ (i.succAbove j)) * …
    congr 1
    --> ⊢ (∏ k, …) = (if τ = σ then 1 else 0) + …
    by_cases e : τ = σ
    --> e : τ = σ
    · simp [e]
    --> e : ¬τ = σ
    by_cases f : τ = σ*Equiv.swap i (i.succAbove j)
    --> f : τ = σ * Equiv.swap i (i.succAbove j)
    · simp [f, Equiv.swap_apply_def]
    --> f : ¬τ = σ * Equiv.swap i (i.succAbove j)
    rw [if_neg e, if_neg f, Fintype.prod_boole, if_neg, add_zero]
    --> ⊢ ¬∀ (i_1 : Fin n), σ (i.succAbove (j.succAbove i_1)) = τ (i.succAbove (j.succAbove i_1))
    intro H
    --> H : ∀ (i_1 : Fin n), σ (i.succAbove (j.succAbove i_1)) = τ (i.succAbove (j.succAbove i_1))  ⊢ False
    refine (perm2 σ τ i (i.succAbove j) fun k p q => ?_).elim e f
    --> k : Fin (n + 2);  p : k ≠ i;  q : k ≠ i.succAbove j  ⊢ σ k = τ k
    obtain ⟨k,rfl⟩ := Fin.exists_succAbove_eq p
    --> k : Fin (n + 1);  p : i.succAbove k ≠ i;  q : i.succAbove k ≠ i.succAbove j
    --> ⊢ σ (i.succAbove k) = τ (i.succAbove k)
    obtain ⟨k,rfl⟩ := Fin.exists_succAbove_eq (show k ≠ j by simpa using q)
    --> k : Fin n;  p : i.succAbove (j.succAbove k) ≠ i;  q : i.succAbove (j.succAbove k) ≠ i.succAbove j
    --> ⊢ σ (i.succAbove (j.succAbove k)) = τ (i.succAbove (j.succAbove k))
    exact H k
  --> σ : Equiv.Perm (Fin (n + 2));  a : σ ∈ GP sp
  --> ⊢ ∑ b ∈ GP sp, sg σ * sg b * (m (σ i) (b i) (σ j) (b j) * ((if b = σ then 1 else 0) + if b = σ * Equiv.swap i j then 1 else 0)) = m (σ i) (σ i) (σ j) (σ j) - …
  · simp only [mul_add, mul_ite, mul_zero, mul_one, sum_add_distrib, sum_ite_eq', a, if_true, GPs a, mGP.1 a, sgs σ (Ne.symm ji), mul_neg, sg2]
    --> ⊢ (1 * m (σ i) (σ i) (σ j) (σ j) + if sp i = sp j then -1 * m (σ i) ((σ * Equiv.swap i j) i) (σ j) ((σ * Equiv.swap i j) j) else 0) = m (σ i) (σ i) (σ j) (σ j) - if sp i = sp j then m (σ i) (σ j) (σ j) (σ i) else 0
    split_ifs <;> simp [sub_eq_add_neg]
lemma slater {sp} {φ : Fin (n+2) → Space → ℝ} (o : ON sp φ) (s : ∀ a, ContDiff ℝ (⊤:ℕ∞) (φ a)) {m : _ → _ → _ → _ → ℝ} {S V : _ → _ → ℝ} {T : _ → _ → _ → ℝ}
    (h : ∀ a b c d, HI (fun p : Space × Space => φ a p.1*φ b p.1*(φ c p.2*φ d p.2*(1/‖p.1-p.2‖))) (m a b c d))
    (hS : ∀ a b, HI (fun y => φ a y*φ b y*1) (S a b)) (hV : ∀ a b, HI (fun y => φ a y*φ b y*Vn y) (V a b))
    (hT : ∀ k a b, HI (fun y => d1 (φ a) k y*d1 (φ b) k y*1) (T k a b)) {E} (L : Lower sp Vt E) :
    E ≤ ∑ a, (1/2*∑ k, T k a a+V a a+1/2*∑ b, (m a a b b-if sp a = sp b then m a b b a else 0)) := by
  have cd : ContDiff ℝ (⊤:ℕ∞) (sla sp φ) := ContDiff.sum fun σ _ => contDiff_const.mul (contDiff_prod fun k _ => (s _).comp (by fun_prop))
  have e (i : Fin (n+2)) (x : Cf (n+2)) : ∑ σ ∈ GP sp, sg σ*(φ (σ i) (x i)*∏ k, φ (σ (i.succAbove k)) (x (i.succAbove k))) = sla sp φ x := by
    simp only [sla, Fin.prod_univ_succAbove _ i]
  have d (i : Fin (n+2)) k (x : Cf (n+2)) : ∑ σ ∈ GP sp, sg σ*(d1 (φ (σ i)) k (x i)*∏ k, φ (σ (i.succAbove k)) (x (i.succAbove k))) = dN (sla sp φ) i k x := by
    refine HasDerivAt.unique ?_ ((cd.differentiable (by simp) x).hasFDerivAt.hasLineDerivAt _)
    --> ⊢ HasDerivAt (fun t => sla sp φ (x + t • Pi.single i (ee k))) (∑ σ ∈ GP sp, …) 0
    simp only [← e i, Pi.add_apply, Pi.smul_apply, Pi.single_eq_same, Pi.single_eq_of_ne (Fin.succAbove_ne _ _), smul_zero, add_zero]
    --> ⊢ HasDerivAt (fun t => ∑ x_1 ∈ GP sp, sg x_1 * (φ (x_1 i) (x i + t • ee k) * ∏ x_2, φ (x_1 (i.succAbove x_2)) (x (i.succAbove x_2)))) … 0
    exact HasDerivAt.fun_sum fun σ _ => (HasDerivAt.mul_const (((s _).differentiable (by simp) _).hasFDerivAt.hasLineDerivAt _) _).const_mul _
  have a0 := sla1 o 0 hS
  --> a0 : HI (fun x => (∑ σ ∈ GP sp, sg σ * (φ (σ 0) (x 0) * ∏ k, φ (σ (Fin.succAbove 0 k)) (x (Fin.succAbove 0 k)))) ^ 2 * 1) (∑ σ ∈ GP sp, S (σ 0) (σ 0))
  have a1 i k := sla1 o i (hT k)
  --> a1 : ∀ (i : Fin (n + 1 + 1)) (k : Fin 3), HI (fun x => (∑ σ ∈ GP sp, sg σ * (d1 (φ (σ i)) k (x i) * ∏ k, φ (σ (i.succAbove k)) (x (i.succAbove k)))) ^ 2 * 1) (∑ σ ∈ GP sp, T k (σ i) (σ i))
  have a2 i := sla1 o i hV
  --> a2 : ∀ (i : Fin (n + 1 + 1)), HI (fun x => (∑ σ ∈ GP sp, sg σ * (φ (σ i) (x i) * ∏ k, φ (σ (i.succAbove k)) (x (i.succAbove k)))) ^ 2 * Vn (x i)) (∑ σ ∈ GP sp, V (σ i) (σ i))
  have S1 a : S a a = 1 := by rw [← (hS a a).e]; /-> ⊢ ∫ (x : Space), φ a x * φ a x * 1 = 1 -/ simpa using (o a a rfl).e
  simp only [e, d, mul_one, S1] at a0 a1 a2
  --> a0 : HI (fun x => sla sp φ x ^ 2) (∑ x ∈ GP sp, 1)
  --> a1 : ∀ (i : Fin (n + 1 + 1)) (k : Fin 3), HI (fun x => dN (sla sp φ) i k x ^ 2) (∑ σ ∈ GP sp, T k (σ i) (σ i))
  --> a2 : ∀ (i : Fin (n + 1 + 1)), HI (fun x => sla sp φ x ^ 2 * Vn (x i)) (∑ σ ∈ GP sp, V (σ i) (σ i))
  have a3 := (HI.sum univ fun i _ => (a2 i).add ((HI.sum univ fun j _ => sla2 o i j h).mul (1/2))).cg (g := fun x => Vt x*sla sp φ x^2)
    (fun x => by simp only [Vt, Ve, sum_add_distrib, ← mul_sum]; ring) rfl
  --> a3 : HI (fun x => Vt x * sla sp φ x ^ 2) (∑ i, (∑ σ ∈ GP sp, V (σ i) (σ i) + 1 / 2 * ∑ i_1, ∑ σ ∈ GP sp, (m (σ i) (σ i) (σ i_1) (σ i_1) - if sp (σ i) = sp (σ i_1) then m (σ i) (σ i_1) (σ i_1) (σ i) else 0)))
  have a4 := ((HI.sum univ fun i _ => (HI.sum univ fun k _ => a1 i k).mul (1/2)).add a3).cg (g := en Vt (sla sp φ)) (fun x => by simp only [en, ← sum_div, ← mul_sum]; ring) rfl
  --> a4 : HI (en Vt (sla sp φ)) (∑ i, 1 / 2 * ∑ i_1, ∑ σ ∈ GP sp, T i_1 (σ i) (σ i) + ∑ i, (∑ σ ∈ GP sp, V (σ i) (σ i) + 1 / 2 * ∑ i_1, ∑ σ ∈ GP sp, (m (σ i) (σ i) (σ i_1) (σ i_1) - if sp (σ i) = sp (σ i_1) then m (σ i) (σ i_1) (σ i_1) (σ i) else 0)))
  have := cutoff L cd (sla_anti sp φ) a0.i (fun i k => (a1 i k).i) a3.i
  --> this : E * ∫ (x : Cf (n + 2)), sla sp φ x ^ 2 ≤ ∫ (x : Cf (n + 2)), en Vt (sla sp φ) x
  rw [a0.e, a4.e, mul_comm] at this
  --> this : (∑ x ∈ GP sp, 1) * E ≤ ∑ i, 1 / 2 * ∑ i_1, ∑ σ ∈ GP sp, T i_1 (σ i) (σ i) + ∑ i, (∑ σ ∈ GP sp, V (σ i) (σ i) + 1 / 2 * ∑ i_1, ∑ σ ∈ GP sp, (m (σ i) (σ i) (σ i_1) (σ i_1) - if sp (σ i) = sp (σ i_1) then m (σ i) (σ i_1) (σ i_1) (σ i) else 0))
  refine le_of_mul_le_mul_left (this.trans_eq ?_) (sum_pos (fun _ _ => one_pos) ⟨1, mGP.2 fun _ => rfl⟩)
  --> ⊢ ∑ i, 1 / 2 * ∑ i_1, ∑ σ ∈ GP sp, T i_1 (σ i) (σ i) + ∑ i, (∑ σ ∈ GP sp, V (σ i) (σ i) + 1 / 2 * ∑ i_1, ∑ σ ∈ GP sp, (m (σ i) (σ i) (σ i_1) (σ i_1) - if sp (σ i) = sp (σ i_1) then m (σ i) (σ i_1) (σ i_1) (σ i) else 0)) = (∑ x ∈ GP sp, 1) * …
  rw [sum_mul]; simp only [one_mul]
  --> ⊢ … = ∑ x ∈ GP sp, …
  simp only [sum_comm (s := univ) (t := GP sp), mul_sum (GP sp), ← sum_add_distrib]
  --> ⊢ ∑ x ∈ GP sp, ∑ x_1, (1 / 2 * ∑ x_2, T x_2 (x x_1) (x x_1) + (V (x x_1) (x x_1) + 1 / 2 * ∑ x_2, (m (x x_1) (x x_1) (x x_2) (x x_2) - if sp (x x_1) = sp (x x_2) then m (x x_1) (x x_2) (x x_2) (x x_1) else 0))) = …
  refine sum_congr rfl fun σ _ => Fintype.sum_equiv σ _ _ fun i => ?_
  --> σ : Equiv.Perm (Fin (n + 2));  x✝ : σ ∈ GP sp;  i : Fin (n + 2)
  --> ⊢ 1 / 2 * ∑ x, T x (σ i) (σ i) + (V (σ i) (σ i) + 1 / 2 * ∑ x, (m (σ i) (σ i) (σ x) (σ x) - if sp (σ i) = sp (σ x) then m (σ i) (σ x) (σ x) (σ i) else 0)) = 1 / 2 * ∑ k, T k (σ i) (σ i) + V (σ i) (σ i) + 1 / 2 * ∑ b, (m (σ i) (σ i) b b - if sp (σ i) = sp b then m (σ i) b b (σ i) else 0)
  rw [← add_assoc]; congr 2; /-> ⊢ ∑ x, (m (σ i) (σ i) (σ x) (σ x) - if sp (σ i) = sp (σ x) then m (σ i) (σ x) (σ x) (σ i) else 0) = ∑ b, (m (σ i) (σ i) b b - if sp (σ i) = sp b then m (σ i) b b (σ i) else 0) -/ exact Fintype.sum_equiv σ _ _ fun _ => rfl
end
def bP (a : ℕ) : Space := WithLp.toLp 2 fun k => bA a k
def ip (f g : ℕ → ℝ) : ℝ := ∑ a ∈ range 55, ∑ b ∈ range 55, f a*g b*ov a b
lemma ip_comm (f g) : ip f g = ip g f := by
  unfold ip; rw [sum_comm]; refine sum_congr rfl fun a _ => sum_congr rfl fun b _ => ?_
  --> a : ℕ;  x✝¹ : a ∈ range 55;  b : ℕ;  x✝ : b ∈ range 55  ⊢ f b * g a * ov b a = g a * f b * ov a b
  simp only [ov, bd, sub_sq_comm (bA a _), add_comm (bt a)]; /-> ⊢ f b * g a * (rexp ((-∑ k ∈ range 3, (bA b k - bA a k) ^ 2) / (bt b + bt a)) / √(π * (bt b + bt a)) ^ 3) = g a * f b * (rexp ((-∑ x ∈ range 3, (bA b x - bA a x) ^ 2) / (bt b + bt a)) / √(π * (bt b + bt a)) ^ 3) -/ ring
lemma oc_on (h : ∀ i<5, 0<GN i) (i j) (hi : i<5) (hj : j<5) : ip (oc i) (oc j) = if i=j then 1 else 0 := by
  have k : ∀ i<5, ∀ j< i, ip (GS i) (GS j) = 0 := by
    intro i; induction i using Nat.strong_induction_on with | _ i ih =>
    --> hi : i✝ < 5;  ih : ∀ m < i, m < 5 → ∀ j < m, ip (GS m) (GS j) = 0
    --> ⊢ i < 5 → ∀ j < i, ip (GS i) (GS j) = 0
    intro hi j ji
    --> hj : j✝ < 5;  hi : i < 5;  ji : j < i
    have e : GS i = fun e => bC i e-∑ k ∈ range i, ip (bC i) (GS k)/GN k*GS k e := by funext e; rw [GS]; /-> e : ℕ  ⊢ bC i e - ∑ j ∈ range i, ((∑ a ∈ range 55, ∑ b ∈ range 55, bC i a * GS j b * ov a b) / ∑ a ∈ range 55, ∑ b ∈ range 55, GS j a * GS j b * ov a b) * GS j e = … -/ rfl
    have l (c f g : ℕ → ℝ) : ip (fun e => f e-∑ k ∈ range i, c k*GS k e) g = ip f g-∑ k ∈ range i, c k*ip (GS k) g := by
      simp only [ip, sub_mul, sum_sub_distrib, sum_mul, mul_sum, mul_assoc, sum_comm (s := range i) (t := range 55)]
    rw [e, l, sum_eq_single_of_mem j (mem_range.2 ji)]
    --> ⊢ ip (bC i) (GS j) - ip (bC i) (GS j) / GN j * ip (GS j) (GS j) = 0
    · rw [show ip (GS j) (GS j) = GN j from rfl, div_mul_cancel₀ _ (h j (by omega)).ne', sub_self]
    --> ⊢ ∀ b ∈ range i, b ≠ j → ip (bC i) (GS b) / GN b * ip (GS b) (GS j) = 0
    · intro k m kj; rw [mem_range] at m
      --> k : ℕ;  m : k < i;  kj : k ≠ j  ⊢ ip (bC i) (GS k) / GN k * ip (GS k) (GS j) = 0
      rcases kj.lt_or_gt with q | q
      --> q : k < j
      · rw [ip_comm (GS k), ih j ji (by omega) k q, mul_zero]
      --> q : j < k
      · rw [ih k m (by omega) j q, mul_zero]
  have e : ip (oc i) (oc j) = ip (GS i) (GS j)/(√(GN i)*√(GN j)) := by
    simp only [ip, oc, sum_div]; /-> ⊢ ∑ a ∈ range 55, ∑ b ∈ range 55, GS i a / √(GN i) * (GS j b / √(GN j)) * ov a b = ∑ x ∈ range 55, ∑ i_1 ∈ range 55, GS i x * GS j i_1 * ov x i_1 / (√(GN i) * √(GN j)) -/ exact sum_congr rfl fun a _ => sum_congr rfl fun b _ => by ring
  rw [e]; rcases lt_trichotomy i j with q | rfl | q
  --> q : i < j  ⊢ ip (GS i) (GS j) / (√(GN i) * √(GN j)) = if i = j then 1 else 0
  · rw [ip_comm, k j hj i q]; /-> ⊢ 0 / (√(GN i) * √(GN j)) = if i = j then 1 else 0 -/ simp [q.ne]
  --> hj : i < 5;  e : ip (oc i) (oc i) = ip (GS i) (GS i) / (√(GN i) * √(GN i))
  --> ⊢ ip (GS i) (GS i) / (√(GN i) * √(GN i)) = if i = i then 1 else 0
  · rw [Real.mul_self_sqrt (h i hi).le, if_pos rfl]; /-> ⊢ ip (GS i) (GS i) / GN i = 1 -/ exact div_self (h i hi).ne'
  --> q : j < i  ⊢ ip (GS i) (GS j) / (√(GN i) * √(GN j)) = if i = j then 1 else 0
  · rw [k i hi j q]; simp [q.ne']
def spn (i : Fin 10) : Bool := decide (i.val<5)
lemma hf_bound (F : Facts) {E} (L : Lower spn Vt E) : E ≤ -88.3199 := by
  obtain ⟨t,gn,H⟩ := F.1
  --> t : ∀ a < 55, 0 < bt a;  gn : ∀ i < 5, 0 < GN i
  --> H : 2 * ∑ i ∈ range 5, ∑ a ∈ range 55, ∑ b ∈ range 55, oc i a * oc i b * hc a b + ∑ i ∈ range 5, ∑ j ∈ range 5, (2 * two i i j j - two i j j i) ≤ -88.3199
  replace t := fun a m => t a (mem_range.1 m)
  --> t : ∀ a ∈ range 55, 0 < bt a
  let g := fun a => Ga (bt a) (bP a)
  let φ := fun i y => ∑ a ∈ range 55, oc i a*g a y
  have cd i : ContDiff ℝ (⊤:ℕ∞) (φ i) := ContDiff.sum fun a _ => contDiff_const.mul (Ga_cd _ _)
  have b1 a b : ‖bP a-bP b‖^2 = bd a b := by simp [nsq, bP, bd, sum_range_succ]
  have b2 a b : gs (bt a+bt b) (‖bP a-bP b‖^2) = ov a b := by rw [b1]; /-> ⊢ gs (bt a + bt b) (bd a b) = ov a b -/ rfl
  have tp0 a p b q : 0<tp a b := div_pos (mul_pos (t a p) (t b q)) (add_pos (t a p) (t b q))
  let P := fun a b => mid (bt a) (bt b) (bP a) (bP b)
  have Pk a b (k : Fin 3) : P a b k = cP a b k := rfl
  have gm a (p : a ∈ range 55) b (q : b ∈ range 55) y : g a y*g b y = ov a b*Ga (tp a b) (P a b) y := by rw [← b2]; /-> ⊢ g a y * g b y = gs (bt a + bt b) (‖bP a - bP b‖ ^ 2) * Ga (tp a b) (P a b) y -/ exact Ga_mul (t a p) (t b q) _ _ _
  have hS i j : HI (fun y => φ i y*φ j y*1) (ip (oc i) (oc j)) := HI.bil _ _ _ fun a p b q => (Ga_ov (t a p) (t b q) _ _).cg (fun _ => (mul_one _).symm) (b2 a b)
  have hV i j := HI.bil (range 55) (oc i) (oc j) (f := g) (W := Vn) (v := fun a b => -6*ov a b*(nuc a b (-1.274)+nuc a b 1.274)) fun a p b q =>
    (((Ga_coul (tp0 a p b q) (P a b) (ax (-1.274))).add (Ga_coul (tp0 a p b q) (P a b) (ax 1.274))).mul (-6*ov a b)).cg
      (fun y => by rw [gm a p b q, Vn]; ring) (by simp [nsq, nuc, Pk, ax])
  --> hV : ∀ (i j : ℕ), HI (fun x => ((∑ a ∈ range 55, oc i a * g a x) * ∑ a ∈ range 55, oc j a * g a x) * Vn x) (∑ a ∈ range 55, ∑ b ∈ range 55, oc i a * oc j b * (-6 * ov a b * (nuc a b (-1.274) + nuc a b 1.274)))
  have dφ i k y : d1 (φ i) k y = ∑ a ∈ range 55, oc i a*d1 (g a) k y := by
    have := (HasFDerivAt.fun_sum (u := range 55) fun a _ => (((Ga_cd (bt a) (bP a)).differentiable (by simp) y).hasFDerivAt.const_mul (oc i a))).fderiv
    --> this : fderiv ℝ (fun y => ∑ i_1 ∈ range 55, oc i i_1 * Ga (bt i_1) (bP i_1) y) y = ∑ i_1 ∈ range 55, oc i i_1 • fderiv ℝ (Ga (bt i_1) (bP i_1)) y
    simp [d1, φ, g, this]
  have hT k i j := HI.bil (range 55) (oc i) (oc j) (f := fun a => d1 (g a) k) fun a p b q => Ga_kin (t a p) (t b q) (bP a) (bP b) k
  --> hT : ∀ (k : Fin 3) (i j : ℕ), HI (fun x => ((∑ a ∈ range 55, oc i a * d1 (g a) k x) * ∑ a ∈ range 55, oc j a * d1 (g a) k x) * 1) (∑ a ∈ range 55, ∑ b ∈ range 55, oc i a * oc j b * (gs (bt a + bt b) (‖bP a - bP b‖ ^ 2) * (2 / (bt a + bt b) - 4 * ((bP a).ofLp k - (bP b).ofLp k) ^ 2 / (bt a + bt b) ^ 2)))
  simp only [← dφ, b2] at hT
  --> hT : ∀ (k : Fin 3) (i j : ℕ), HI (fun x => d1 (φ i) k x * d1 (φ j) k x * 1) (∑ x ∈ range 55, ∑ x_1 ∈ range 55, oc i x * oc j x_1 * (ov x x_1 * (2 / (bt x + bt x_1) - 4 * ((bP x).ofLp k - (bP x_1).ofLp k) ^ 2 / (bt x + bt x_1) ^ 2)))
  have hE i j k l : HI (fun p : Space × Space => φ i p.1*φ j p.1*(φ k p.2*φ l p.2*(1/‖p.1-p.2‖))) (two i j k l) := by
    refine HI.bil _ _ _ fun a p b q => ?_
    --> a : ℕ;  p : a ∈ range 55;  b : ℕ;  q : b ∈ range 55
    --> ⊢ HI (fun x => g a x.1 * g b x.1 * (φ k x.2 * φ l x.2 * (1 / ‖x.1 - x.2‖))) (∑ c ∈ range 55, ∑ d ∈ range 55, oc k c * oc l d * eri a b c d)
    refine (HI.bil (range 55) (oc k) (oc l) (f := fun c (p : Space × Space) => g c p.2) (W := fun p => g a p.1*g b p.1*(1/‖p.1-p.2‖)) (v := eri a b) fun c r d s => ?_).cg (fun x => by simp only [φ]; ring) rfl
    --> c : ℕ;  r : c ∈ range 55;  d : ℕ;  s : d ∈ range 55
    --> ⊢ HI (fun x => g c x.2 * g d x.2 * (g a x.1 * g b x.1 * (1 / ‖x.1 - x.2‖))) (eri a b c d)
    exact ((Ga_eri (tp0 a p b q) (tp0 c r d s) (P a b) (P c d)).mul (ov a b*ov c d)).cg (fun x => by rw [gm a p b q, gm c r d s, norm_sub_rev]; ring) (by simp [eri, nsq, Pk, sum_range_succ])
  have o : ON spn fun a => φ (a.val%5) := fun a b e => (hS _ _).cg (fun _ => mul_one _) (by
    --> a b : Fin 10;  e : spn a = spn b  ⊢ ip (oc (↑a % 5)) (oc (↑b % 5)) = if a = b then 1 else 0
    rw [oc_on gn _ _ (by omega) (by omega)]; refine if_congr ?_ rfl rfl; clear * - e; revert a b; /-> ⊢ ∀ (a b : Fin 10), spn a = spn b → (↑a % 5 = ↑b % 5 ↔ a = b) -/ decide)
  refine (slater o (fun _ => cd _) (fun _ _ _ _ => hE _ _ _ _) (fun _ _ => hS _ _) (fun _ _ => hV _ _) (fun k _ _ => hT k _ _) L).trans (le_trans (le_of_eq ?_) H)
  have k (h : ℕ → ℝ) : ∑ a : Fin 10, (h (a.val%5)+1/2*∑ b : Fin 10, (two (a.val%5) (a.val%5) (b.val%5) (b.val%5)-if spn a = spn b then two (a.val%5) (b.val%5) (b.val%5) (a.val%5) else 0)) =
      2*∑ i ∈ range 5, h i+∑ i ∈ range 5, ∑ j ∈ range 5, (2*two i i j j-two i j j i) := by
    simp only [Fin.sum_univ_succ, sum_range_succ, spn]; simp; ring
  rw [← k]; refine sum_congr rfl fun i _ => congrArg (· + _) ?_
  --> i : Fin (8 + 2);  x✝ : i ∈ univ
  --> ⊢ 1 / 2 * ∑ k, ∑ x ∈ range 55, ∑ x_1 ∈ range 55, oc (↑i % 5) x * oc (↑i % 5) x_1 * (ov x x_1 * (2 / (bt x + bt x_1) - 4 * ((bP x).ofLp k - (bP x_1).ofLp k) ^ 2 / (bt x + bt x_1) ^ 2)) + ∑ a ∈ range 55, ∑ b ∈ range 55, oc (↑i % 5) a * oc (↑i % 5) b * (-6 * ov a b * (nuc a b (-1.274) + nuc a b 1.274)) = ∑ a ∈ range 55, ∑ b ∈ range 55, oc (↑i % 5) a * oc (↑i % 5) b * hc a b
  simp only [Fin.sum_univ_three, ← sum_add_distrib, mul_sum]
  refine sum_congr rfl fun a _ => sum_congr rfl fun b _ => ?_
  --> a : ℕ;  x✝¹ : a ∈ range 55;  b : ℕ;  x✝ : b ∈ range 55
  --> ⊢ 1 / 2 * (oc (↑i % 5) a * oc (↑i % 5) b * (ov a b * (2 / (bt a + bt b) - 4 * ((bP a).ofLp 0 - (bP b).ofLp 0) ^ 2 / (bt a + bt b) ^ 2)) + oc (↑i % 5) a * oc (↑i % 5) b * (ov a b * (2 / (bt a + bt b) - 4 * ((bP a).ofLp 1 - (bP b).ofLp 1) ^ 2 / (bt a + bt b) ^ 2)) + oc (↑i % 5) a * oc (↑i % 5) b * (ov a b * (2 / (bt a + bt b) - 4 * ((bP a).ofLp 2 - (bP b).ofLp 2) ^ 2 / (bt a + bt b) ^ 2))) + … = …
  simp [hc, bd, bP, sum_range_succ]; ring
open scoped Real
structure Ax where
  w : ℝ → ℝ
  ξ : ℝ → ℝ
  t : ℕ → ℝ
  g : ℕ → ℝ
  n : ℕ
  c : Continuous w
  d : ∀ x, HasDerivAt ξ (w x) x
  tl : ∀ i<n, t i ≤ t (i+1)
  gl : ∀ i<n, g i < g (i+1)
  w0 : ∀ i<n, ∀ x ∈ Set.Icc (t i) (t (i+1)), 0 ≤ w x
  e : ∀ i≤n, ξ (t i) = g i
@[fun_prop] lemma Ax.wc (A : Ax) : Continuous A.w := A.c
lemma cder {f f' : ℝ → ℝ} (h : ∀ x, HasDerivAt f (f' x) x) : Continuous f := continuous_iff_continuousAt.2 fun x => (h x).continuousAt
@[fun_prop] lemma Ax.xc (A : Ax) : Continuous A.ξ := cder A.d
def Ax.h (A : Ax) (i : ℕ) : ℝ := A.g (i+1)-A.g i
lemma Ax.h0 (A : Ax) {i} (p : i<A.n) : 0<A.h i := sub_pos.2 (A.gl i p)
def av (A : Ax) (i : ℕ) (f : ℝ → ℝ) : ℝ := (∫ x in A.t i..A.t (i+1), A.w x*f x)/A.h i
macro "ii" : term => `(Continuous.intervalIntegrable (by fun_prop) _ _)
@[fun_prop] lemma av_c {X : Type} [TopologicalSpace X] (A i) {f : X → ℝ → ℝ} (h : Continuous fun p : X × ℝ => f p.1 p.2) : Continuous fun x => av A i (f x) := by
  unfold av; /-> ⊢ Continuous fun x => (∫ (x_1 : ℝ) in A.t i..A.t (i + 1), A.w x_1 * f x x_1) / A.h i -/ fun_prop
lemma av_add (A i) {f g : ℝ → ℝ} (a : Continuous f) (b : Continuous g) : av A i (fun x => f x+g x) = av A i f+av A i g := by
  simp only [av, mul_add]; /-> ⊢ (∫ (x : ℝ) in A.t i..A.t (i + 1), A.w x * f x + A.w x * g x) / A.h i = (∫ (x : ℝ) in A.t i..A.t (i + 1), A.w x * f x) / A.h i + (∫ (x : ℝ) in A.t i..A.t (i + 1), A.w x * g x) / A.h i -/ rw [intervalIntegral.integral_add ii ii, add_div]
lemma av_sub (A i) {f g : ℝ → ℝ} (a : Continuous f) (b : Continuous g) : av A i (fun x => f x-g x) = av A i f-av A i g := by
  simp only [av, mul_sub]; /-> ⊢ (∫ (x : ℝ) in A.t i..A.t (i + 1), A.w x * f x - A.w x * g x) / A.h i = (∫ (x : ℝ) in A.t i..A.t (i + 1), A.w x * f x) / A.h i - (∫ (x : ℝ) in A.t i..A.t (i + 1), A.w x * g x) / A.h i -/ rw [intervalIntegral.integral_sub ii ii, sub_div]
lemma av_mul (A i) (c : ℝ) (f : ℝ → ℝ) : av A i (fun x => c*f x) = c*av A i f := by
  simp only [av, mul_left_comm _ c, intervalIntegral.integral_const_mul, mul_div_assoc]
lemma av_sum (A i) {f : ℕ → ℝ → ℝ} (s : Finset ℕ) (a : ∀ k, Continuous (f k)) : av A i (fun x => ∑ k ∈ s, f k x) = ∑ k ∈ s, av A i (f k) := by
  simp only [av, mul_sum]; /-> ⊢ (∫ (x : ℝ) in A.t i..A.t (i + 1), ∑ i ∈ s, A.w x * f i x) / A.h i = ∑ k ∈ s, (∫ (x : ℝ) in A.t i..A.t (i + 1), A.w x * f k x) / A.h i -/ rw [intervalIntegral.integral_finsetSum fun _ _ => ii, sum_div]
lemma Ax.iw (A : Ax) (a b) : ∫ x in a..b, A.w x = A.ξ b-A.ξ a := intervalIntegral.integral_eq_sub_of_hasDerivAt (fun x _ => A.d x) ii
lemma av_const {A i} (p : i<A.n) (c : ℝ) : av A i (fun _ => c) = c := by
  rw [av, intervalIntegral.integral_mul_const, A.iw, A.e _ p, A.e _ p.le]; /-> ⊢ (A.g i.succ - A.g i) * c / A.h i = c -/ exact mul_div_cancel_left₀ _ (A.h0 p).ne'
lemma av_mono {A i} (p : i<A.n) {f g : ℝ → ℝ} (h : ∀ x, f x ≤ g x) (a : Continuous f) (b : Continuous g) : av A i f ≤ av A i g :=
  div_le_div_of_nonneg_right (intervalIntegral.integral_mono_on (A.tl i p) ii ii fun x m => mul_le_mul_of_nonneg_left (h x) (A.w0 i p x m)) (A.h0 p).le
lemma Ax.cs (A : Ax) {a b} (l : a≤b) (p : ∀ x ∈ Set.Icc a b, 0≤A.w x) {f : ℝ → ℝ} (c : Continuous f) :
    (∫ x in a..b, A.w x*f x)^2 ≤ (A.ξ b-A.ξ a)*∫ x in a..b, A.w x*f x^2 := by
  have := discrim_le_zero (a := A.ξ b-A.ξ a) (b := 2*∫ x in a..b, A.w x*f x) (c := ∫ x in a..b, A.w x*f x^2) fun t => by
    --> t : ℝ
    --> ⊢ 0 ≤ (A.ξ b - A.ξ a) * (t * t) + (2 * ∫ (x : ℝ) in a..b, A.w x * f x) * t + ∫ (x : ℝ) in a..b, A.w x * f x ^ 2
    have : 0 ≤ ∫ x in a..b, (t^2*A.w x+2*t*(A.w x*f x)+A.w x*f x^2) := intervalIntegral.integral_nonneg l fun x m => by linarith [mul_nonneg (p x m) (sq_nonneg (t+f x))]
    rw [intervalIntegral.integral_add ii ii, intervalIntegral.integral_add ii ii] at this
    --> this : 0 ≤ ((∫ (x : ℝ) in a..b, t ^ 2 * A.w x) + ∫ (x : ℝ) in a..b, 2 * t * (A.w x * f x)) + ∫ (x : ℝ) in a..b, A.w x * f x ^ 2
    simp only [intervalIntegral.integral_const_mul, A.iw] at this; /-> this : 0 ≤ (t ^ 2 * (A.ξ b - A.ξ a) + 2 * t * ∫ (x : ℝ) in a..b, A.w x * f x) + ∫ (x : ℝ) in a..b, A.w x * f x ^ 2 -/ linarith
  --> this : discrim (A.ξ b - A.ξ a) (2 * ∫ (x : ℝ) in a..b, A.w x * f x) (∫ (x : ℝ) in a..b, A.w x * f x ^ 2) ≤ 0
  unfold discrim at this; /-> this : (2 * ∫ (x : ℝ) in a..b, A.w x * f x) ^ 2 - 4 * (A.ξ b - A.ξ a) * ∫ (x : ℝ) in a..b, A.w x * f x ^ 2 ≤ 0 -/ linarith
lemma av_sq {A i} (p : i<A.n) (f : ℝ → ℝ) (c : Continuous f) : av A i f^2 ≤ av A i fun x => f x^2 := by
  have := A.cs (A.tl i p) (A.w0 i p) c; rw [A.e _ p, A.e _ p.le, ← Ax.h] at this
  --> this : (∫ (x : ℝ) in A.t i..A.t (i + 1), A.w x * f x) ^ 2 ≤ A.h i * ∫ (x : ℝ) in A.t i..A.t (i + 1), A.w x * f x ^ 2
  have h := A.h0 p
  --> h : 0 < A.h i
  unfold av; rw [div_pow, div_le_div_iff₀ (by positivity) h]; /-> ⊢ (∫ (x : ℝ) in A.t i..A.t (i + 1), A.w x * f x) ^ 2 * A.h i ≤ (∫ (x : ℝ) in A.t i..A.t (i + 1), A.w x * (fun x => f x ^ 2) x) * A.h i ^ 2 -/ linear_combination A.h i*this
lemma iswap (a b c d : ℝ) {f : ℝ → ℝ → ℝ} (h : Continuous fun p : ℝ × ℝ => f p.1 p.2) : ∫ x in a..b, ∫ y in c..d, f x y = ∫ y in c..d, ∫ x in a..b, f x y := …  -- left out, as it's much like another proof
lemma av_int (A i) (a b : ℝ) {f : ℝ → ℝ → ℝ} (h : Continuous fun p : ℝ × ℝ => f p.1 p.2) : av A i (fun x => ∫ y in a..b, f x y) = ∫ y in a..b, av A i fun x => f x y := by
  simp only [av, intervalIntegral.integral_div, ← intervalIntegral.integral_const_mul]; rw [iswap]; /-> ⊢ Continuous fun p => A.w p.1 * f p.1 p.2 -/ fun_prop
lemma av_swap (A B i j) {f : ℝ → ℝ → ℝ} (h : Continuous fun p : ℝ × ℝ => f p.1 p.2) : av B j (fun y => av A i fun x => f x y) = av A i fun x => av B j fun y => f x y := by
  simp only [av.eq_1 A, div_eq_inv_mul, av_mul]; rw [av_int _ _ _ _ (by fun_prop)]; /-> ⊢ ((A.h i)⁻¹ * ∫ (y : ℝ) in A.t i..A.t (i + 1), av B j fun x => A.w y * f y x) = (A.h i)⁻¹ * ∫ (x : ℝ) in A.t i..A.t (i + 1), A.w x * av B j fun y => f x y -/ simp only [av_mul]
lemma av_der (A i) {f g : ℝ → ℝ → ℝ} (a : Continuous fun p : ℝ × ℝ => f p.1 p.2) (b : Continuous fun p : ℝ × ℝ => g p.1 p.2)
    (d : ∀ x t, HasDerivAt (f x) (g x t) t) (t) : HasDerivAt (fun t => av A i fun x => f x t) (av A i fun x => g x t) t := by
  refine (((Continuous.integral_hasStrictDerivAt (f := fun t => av A i fun x => g x t) (by fun_prop) 0 t).hasDerivAt).add_const (av A i fun x => f x 0)).congr_of_eventuallyEq (.of_forall fun s => ?_)
  --> s : ℝ
  --> ⊢ (fun t => av A i fun x => f x t) s = (fun x => (∫ (x : ℝ) in 0..x, av A i fun x_1 => g x_1 x) + av A i fun x => f x 0) s
  beta_reduce; rw [← av_int _ _ _ _ b, ← av_add _ _ (by fun_prop) (by fun_prop)]
  --> ⊢ (av A i fun x => f x s) = av A i fun x => (∫ (y : ℝ) in 0..s, g x y) + f x 0
  congr 1; funext x; rw [intervalIntegral.integral_eq_sub_of_hasDerivAt (fun t _ => d x t) ii]; /-> x : ℝ  ⊢ f x s = f x s - f x 0 + f x 0 -/ ring
lemma cell1 {A : Ax} {i} (p : i<A.n) {f f' : ℝ → ℝ} (d : ∀ x, HasDerivAt f (f' x) x) (c' : Continuous f') {Λ P Q : ℝ} (L : 0≤Λ) (P0 : 0≤P) (Q0 : 0≤Q)
    (H : ∀ x, A.g i ≤ A.ξ x → A.ξ x ≤ A.g (i+1) → P*(A.g (i+1)-A.ξ x)+Q*(A.ξ x-A.g i)+Λ*((A.ξ x-A.g i)*(A.g (i+1)-A.ξ x)) ≤ A.w x^2) (u v : ℝ) :
    A.h i*(Λ*(av A i (fun x => f x^2)-av A i f^2)+2*u*P*(av A i f-f (A.t i))+2*v*Q*(f (A.t (i+1))-av A i f)-(u^2*P+v^2*Q)*A.h i/2) ≤ A.h i*av A i fun x => f' x^2 := by
  have c := cder d; have h0 := A.h0 p
  --> c : Continuous f;  h0 : 0 < A.h i
  have I (f : ℝ → ℝ) : ∫ x in A.t i..A.t (i+1), A.w x*f x = A.h i*av A i f := (mul_div_cancel₀ _ h0.ne').symm
  set m := av A i f with hm
  --> ⊢ A.h i * (Λ * ((av A i fun x => f x ^ 2) - m ^ 2) + 2 * u * P * (m - f (A.t i)) + 2 * v * Q * (f (A.t (i + 1)) - m) - (u ^ 2 * P + v ^ 2 * Q) * A.h i / 2) ≤ A.h i * av A i fun x => f' x ^ 2
  have ev : av A i (fun x => (f x-m)^2) = av A i (fun x => f x^2)-m^2 := by
    simp (disch := fun_prop) only [show ∀ x, (f x-m)^2 = f x^2-2*m*f x+m^2 from fun x => by ring, av_add, av_sub, av_mul, av_const p]; rw [← hm]; /-> ⊢ (av A i fun x => f x ^ 2) - 2 * m * m + m ^ 2 = (av A i fun x => f x ^ 2) - m ^ 2 -/ ring
  rw [← ev]; set V := av A i (fun x => (f x-m)^2) with hV
  --> ⊢ A.h i * (Λ * V + 2 * u * P * (m - f (A.t i)) + 2 * v * Q * (f (A.t (i + 1)) - m) - (u ^ 2 * P + v ^ 2 * Q) * A.h i / 2) ≤ A.h i * av A i fun x => f' x ^ 2
  let G := fun x => ∫ y in A.t i..x, A.w y*(f y-m)
  have dG x : HasDerivAt G (A.w x*(f x-m)) x := (Continuous.integral_hasStrictDerivAt (f := fun y => A.w y*(f y-m)) (by fun_prop) _ x).hasDerivAt
  have cG := cder dG
  --> cG : Continuous G
  have G0 : G (A.t i) = 0 := intervalIntegral.integral_same
  have G1 : G (A.t (i+1)) = 0 := by simp only [G]; /-> ⊢ ∫ (y : ℝ) in A.t i..A.t (i + 1), A.w y * (f y - m) = 0 -/ rw [I, av_sub _ _ c continuous_const, av_const p, sub_self, mul_zero]
  let F := fun x => u*P*(A.g (i+1)-A.ξ x)+v*Q*(A.ξ x-A.g i)-Λ*G x
  let Z := fun x => u^2*P*(A.g (i+1)-A.ξ x)+v^2*Q*(A.ξ x-A.g i)+Λ*V
  have pt x (mx : x ∈ Set.Icc (A.t i) (A.t (i+1))) : 2*F x*f' x-A.w x*Z x ≤ A.w x*f' x^2 := by
    have w1 y (q : y ∈ Set.Icc (A.t i) x) := A.w0 i p y ⟨q.1,q.2.trans mx.2⟩
    --> w1 : ∀ y ∈ Set.Icc (A.t i) x, 0 ≤ A.w y
    have w2 y (q : y ∈ Set.Icc x (A.t (i+1))) := A.w0 i p y ⟨mx.1.trans q.1,q.2⟩
    --> w2 : ∀ y ∈ Set.Icc x (A.t (i + 1)), 0 ≤ A.w y
    have a := intervalIntegral.integral_nonneg (μ := volume) mx.1 w1
    --> a : 0 ≤ ∫ (u : ℝ) in A.t i..x, A.w u
    have b := intervalIntegral.integral_nonneg (μ := volume) mx.2 w2
    --> b : 0 ≤ ∫ (u : ℝ) in x..A.t (i + 1), A.w u
    have s1 : G x^2 ≤ _ := A.cs mx.1 w1 (f := fun x => f x-m) (by fun_prop)
    --> s1 : G x ^ 2 ≤ (A.ξ x - A.ξ (A.t i)) * ∫ (x : ℝ) in A.t i..x, A.w x * (f x - m) ^ 2
    have s2 := A.cs mx.2 w2 (f := fun x => f x-m) (by fun_prop)
    --> s2 : (∫ (x : ℝ) in x..A.t (i + 1), A.w x * (f x - m)) ^ 2 ≤ (A.ξ (A.t (i + 1)) - A.ξ x) * ∫ (x : ℝ) in x..A.t (i + 1), A.w x * (f x - m) ^ 2
    have e1 : ∫ y in x..A.t (i+1), A.w y*(f y-m) = G (A.t (i+1))-G x := (intervalIntegral.integral_interval_sub_left ii ii).symm
    rw [e1, G1, ← intervalIntegral.integral_interval_sub_left (a := A.t i) ii ii, I, ← hV] at s2
    --> s2 : (0 - G x) ^ 2 ≤ (A.ξ (A.t (i + 1)) - A.ξ x) * (A.h i * V - ∫ (x : ℝ) in A.t i..x, A.w x * (f x - m) ^ 2)
    simp only [A.iw, A.e (i+1) p, A.e _ p.le] at a b s1 s2
    --> a : 0 ≤ A.ξ x - A.g i;  b : 0 ≤ A.g (i + 1) - A.ξ x
    --> s1 : G x ^ 2 ≤ (A.ξ x - A.g i) * ∫ (x : ℝ) in A.t i..x, A.w x * (f x - m) ^ 2
    --> s2 : (0 - G x) ^ 2 ≤ (A.g (i + 1) - A.ξ x) * (A.h i * V - ∫ (x : ℝ) in A.t i..x, A.w x * (f x - m) ^ 2)
    have g : G x^2 ≤ (A.ξ x-A.g i)*(A.g (i+1)-A.ξ x)*V := by
      apply le_of_mul_le_mul_left _ h0; unfold Ax.h at s2 ⊢
      --> s2 : (0 - G x) ^ 2 ≤ (A.g (i + 1) - A.ξ x) * ((A.g (i + 1) - A.g i) * V - …)
      --> ⊢ (A.g (i + 1) - A.g i) * G x ^ 2 ≤ (A.g (i + 1) - A.g i) * ((A.ξ x - A.g i) * (A.g (i + 1) - A.ξ x) * V)
      linarith [mul_le_mul_of_nonneg_left s1 b, mul_le_mul_of_nonneg_left s2 a]
    have V0 : 0≤V := (sq_nonneg _).trans (av_sq p _ (by fun_prop))
    have am {g a b : ℝ} (a0 : 0≤a) (b0 : 0≤b) (h : g^2 ≤ a*b) : 2*g ≤ a+b := le_of_sq_le_sq (by linarith [sq_nonneg (a-b)]) (by positivity)
    have D := discrim_le_zero (a := A.w x^2) (b := 2*F x) (c := Z x) fun t => by
      --> t : ℝ  ⊢ 0 ≤ A.w x ^ 2 * (t * t) + 2 * F x * t + Z x
      have k := am (g := G x*t) (mul_nonneg (mul_nonneg a b) (sq_nonneg t)) V0 (by linear_combination t^2*g)
      --> k : 2 * (G x * t) ≤ (A.ξ x - A.g i) * (A.g (i + 1) - A.ξ x) * t ^ 2 + V
      simp only [F, Z]
      --> ⊢ 0 ≤ A.w x ^ 2 * (t * t) + 2 * (u * P * (A.g (i + 1) - A.ξ x) + v * Q * (A.ξ x - A.g i) - Λ * G x) * t + (u ^ 2 * P * (A.g (i + 1) - A.ξ x) + v ^ 2 * Q * (A.ξ x - A.g i) + Λ * V)
      linear_combination t^2*H x (by linarith) (by linarith)+Λ*k+P*(t+u)^2*b+Q*(t+v)^2*a
    --> D : discrim (A.w x ^ 2) (2 * F x) (Z x) ≤ 0
    have w := A.w0 i p x mx
    --> w : 0 ≤ A.w x
    have Z0 : 0≤Z x := by positivity
    unfold discrim at D
    --> D : (2 * F x) ^ 2 - 4 * A.w x ^ 2 * Z x ≤ 0
    linarith [am (g := F x*f' x) (mul_nonneg w Z0) (mul_nonneg w (sq_nonneg (f' x))) (by linear_combination f' x^2/4*D)]
  have dd x : HasDerivAt (fun x => 2*(F x*(f x-m))+2*(u*P-v*Q)*G x+u^2*P/2*(A.g (i+1)-A.ξ x)^2-v^2*Q/2*(A.ξ x-A.g i)^2-Λ*V*A.ξ x) (2*F x*f' x-A.w x*Z x-2*Λ*A.w x*(f x-m)^2) x := by
    have a := (A.d x).const_sub (A.g (i+1)); have b := (A.d x).sub_const (A.g i)
    --> a : HasDerivAt (fun x => A.g (i + 1) - A.ξ x) (-A.w x) x
    --> b : HasDerivAt (fun x => A.ξ x - A.g i) (A.w x) x
    have dF : HasDerivAt F _ x := ((a.const_mul (u*P)).fun_add (b.const_mul (v*Q))).fun_sub ((dG x).const_mul Λ)
    --> dF : HasDerivAt F (u * P * -A.w x + v * Q * A.w x - Λ * (A.w x * (f x - m))) x
    refine ((((((dF.fun_mul ((d x).sub_const m)).const_mul 2).fun_add ((dG x).const_mul _)).fun_add ((a.fun_pow 2).const_mul _)).fun_sub ((b.fun_pow 2).const_mul _)).fun_sub ((A.d x).const_mul _)).congr_deriv ?_
    --> ⊢ 2 * ((u * P * -A.w x + v * Q * A.w x - Λ * (A.w x * (f x - m))) * (f x - m) + F x * f' x) + 2 * (u * P - v * Q) * (A.w x * (f x - m)) + u ^ 2 * P / 2 * (↑2 * (A.g (i + 1) - A.ξ x) ^ (2 - 1) * -A.w x) - v ^ 2 * Q / 2 * (↑2 * (A.ξ x - A.g i) ^ (2 - 1) * A.w x) - Λ * V * A.w x = 2 * F x * f' x - A.w x * Z x - 2 * Λ * A.w x * (f x - m) ^ 2
    simp only [Z]; push_cast; /-> ⊢ … + u ^ 2 * P / 2 * (2 * (A.g (i + 1) - A.ξ x) ^ 1 * -A.w x) - v ^ 2 * Q / 2 * (2 * (A.ξ x - A.g i) ^ 1 * A.w x) - Λ * V * A.w x = 2 * F x * f' x - A.w x * (u ^ 2 * P * (A.g (i + 1) - A.ξ x) + v ^ 2 * Q * (A.ξ x - A.g i) + Λ * V) - 2 * Λ * A.w x * (f x - m) ^ 2 -/ ring
  have := intervalIntegral.sub_le_integral_of_hasDeriv_right_of_le (φ := fun x => A.w x*(f' x^2-2*Λ*(f x-m)^2)) (A.tl i p) (cder dd).continuousOn (fun x _ => (dd x).hasDerivWithinAt) (Continuous.integrableOn_Icc (by fun_prop)) fun x q => by linarith [pt x ⟨q.1.le,q.2.le⟩]
  rw [I, av_sub _ _ (by fun_prop) (by fun_prop), av_mul, ← hV] at this
  simp only [F, G0, G1, A.e (i+1) p, A.e _ p.le, Ax.h] at this ⊢; /-> ⊢ (A.g (i + 1) - A.g i) * (… - (u ^ 2 * P + v ^ 2 * Q) * (A.g (i + 1) - A.g i) / 2) ≤ (A.g (i + 1) - A.g i) * av A i fun x => f' x ^ 2 -/ linarith
def Tq (n : ℕ) (κ x : ℕ → ℝ) : ℝ := ∑ i ∈ range (n-1), κ i*(x (i+1)-x i)^2
def In1 (A : Ax) (Λ : ℝ) (κ : ℕ → ℝ) := ∀ f f' : ℝ → ℝ, (∀ x, HasDerivAt f (f' x) x) → Continuous f' →
  Tq A.n κ (fun i => av A i f) ≤ ∑ i ∈ range A.n, A.h i*(av A i (fun x => f' x^2)-Λ*(av A i (fun x => f x^2)-av A i f^2))
lemma in1 (A : Ax) {Λ s : ℝ} (L : 0≤Λ) (p df : ℕ → ℝ) (w : ∀ x, A.w x^2 = s*(A.ξ x^2-1)) (e : ∀ i, df i = s*(A.g i^2-1)-p i)
    (h1 : ∀ i<A.n+1, 0≤p i ∧ 0≤df i) (h2 : ∀ i<A.n, (Λ+s)*A.h i^2 ≤ df i+df (i+1)+2*min (df i) (df (i+1))) :
    In1 A Λ fun i => 2*p (i+1)/(A.g (i+2)-A.g i) := by
  intro f f' d c
  --> f f' : ℝ → ℝ;  d : ∀ (x : ℝ), HasDerivAt f (f' x) x;  c : Continuous f'
  --> ⊢ (Tq A.n (fun i => …) fun i => av A i f) ≤ ∑ i ∈ range A.n, A.h i * ((av A i fun x => f' x ^ 2) - Λ * ((av A i fun x => f x ^ 2) - av A i f ^ 2))
  let R := fun i => A.h i*(av A i (fun x => f' x^2)-Λ*(av A i (fun x => f x^2)-av A i f^2))
  have k i (q : i<A.n) (u v : ℝ) : 2*u*p i*(av A i f-f (A.t i))+2*v*p (i+1)*(f (A.t (i+1))-av A i f)-(u^2*p i+v^2*p (i+1))*A.h i/2 ≤ R i := by
    have h0 := A.h0 q
    --> h0 : 0 < A.h i
    obtain ⟨a,a'⟩ := h1 i (by omega); obtain ⟨b,b'⟩ := h1 (i+1) (by omega)
    --> a : 0 ≤ p i;  a' : 0 ≤ df i;  b : 0 ≤ p (i + 1);  b' : 0 ≤ df (i + 1)
    obtain ⟨P,P0,eP⟩ : ∃ P, 0≤P ∧ p i = P*A.h i := ⟨p i/A.h i, by positivity, by field_simp⟩
    obtain ⟨Q,Q0,eQ⟩ : ∃ P, 0≤P ∧ p (i+1) = P*A.h i := ⟨p (i+1)/A.h i, by positivity, by field_simp⟩
    have := cell1 q d c L P0 Q0 (fun x l r => by
      --> x : ℝ;  l : A.g i ≤ A.ξ x;  r : A.ξ x ≤ A.g (i + 1)
      --> ⊢ P * (A.g (i + 1) - A.ξ x) + Q * (A.ξ x - A.g i) + Λ * ((A.ξ x - A.g i) * (A.g (i + 1) - A.ξ x)) ≤ A.w x ^ 2
      apply le_of_mul_le_mul_left _ (pow_pos h0 2)
      --> ⊢ A.h i ^ 2 * (… + …) ≤ A.h i ^ 2 * A.w x ^ 2
      have m0 := le_min a' b'; have m1 := min_le_left (df i) (df (i+1)); have m2 := min_le_right (df i) (df (i+1))
      --> m0 : 0 ≤ min (df i) (df (i + 1));  m1 : min (df i) (df (i + 1)) ≤ df i
      --> m2 : min (df i) (df (i + 1)) ≤ df (i + 1)
      have m3 := mul_le_mul_of_nonneg_left (h2 i q) (mul_nonneg (sub_nonneg.2 l) (sub_nonneg.2 r))
      --> m3 : (A.ξ x - A.g i) * (A.g (i + 1) - A.ξ x) * ((Λ + s) * A.h i ^ 2) ≤ (A.ξ x - A.g i) * (A.g (i + 1) - A.ξ x) * (df i + df (i + 1) + 2 * min (df i) (df (i + 1)))
      generalize min (df i) _ = m at *
      --> m : ℝ;  m0 : 0 ≤ m;  m1 : m ≤ df i;  m2 : m ≤ df (i + 1);  m3 : … ≤ … * (df i + df (i + 1) + 2 * m)
      simp only [w, e, eP, eQ, Ax.h] at m1 m2 m3 ⊢
      --> m1 : m ≤ s * (A.g i ^ 2 - 1) - P * (A.g (i + 1) - A.g i)
      --> m2 : m ≤ s * (A.g (i + 1) ^ 2 - 1) - Q * (A.g (i + 1) - A.g i)
      --> m3 : … * ((Λ + s) * (A.g (i + 1) - A.g i) ^ 2) ≤ … * (s * (A.g i ^ 2 - 1) - P * (A.g (i + 1) - A.g i) + (s * (A.g (i + 1) ^ 2 - 1) - Q * (A.g (i + 1) - A.g i)) + 2 * m)
      --> ⊢ (A.g (i + 1) - A.g i) ^ 2 * … ≤ (A.g (i + 1) - A.g i) ^ 2 * (s * (A.ξ x ^ 2 - 1))
      linear_combination m3+(A.g (i+1)-A.ξ x)^2*m1+(A.ξ x-A.g i)^2*m2+(2*A.ξ x-A.g i-A.g (i+1))^2*m0) u v
    --> this : A.h i * (Λ * ((av A i fun x => f x ^ 2) - av A i f ^ 2) + 2 * u * P * (av A i f - f (A.t i)) + 2 * v * Q * (f (A.t (i + 1)) - av A i f) - (u ^ 2 * P + v ^ 2 * Q) * A.h i / 2) ≤ A.h i * av A i fun x => f' x ^ 2
    simp only [R, eP, eQ]; /-> ⊢ 2 * u * (P * A.h i) * (av A i f - f (A.t i)) + 2 * v * (Q * A.h i) * (f (A.t (i + 1)) - av A i f) - (u ^ 2 * (P * A.h i) + v ^ 2 * (Q * A.h i)) * A.h i / 2 ≤ A.h i * ((av A i fun x => f' x ^ 2) - Λ * ((av A i fun x => f x ^ 2) - av A i f ^ 2)) -/ linarith
  have ind m (q : m<A.n) (v : ℝ) : ∑ i ∈ range m, 2*p (i+1)/(A.g (i+2)-A.g i)*(av A (i+1) f-av A i f)^2+2*v*p (m+1)*(f (A.t (m+1))-av A m f)-v^2*p (m+1)*A.h m/2 ≤ ∑ i ∈ range (m+1), R i := by
    induction m generalizing v with
    --> q : 0 < A.n
    --> ⊢ ∑ i ∈ range 0, … + 2 * v * p (0 + 1) * (f (A.t (0 + 1)) - av A 0 f) - v ^ 2 * p (0 + 1) * A.h 0 / 2 ≤ ∑ i ∈ range (0 + 1), R i
    | zero => simpa using k 0 q 0 v
    | succ m ih =>
      --> ih : m < A.n → ∀ (v : ℝ), ∑ i ∈ range m, 2 * p (i + 1) / (A.g (i + 2) - A.g i) * (av A (i + 1) f - av A i f) ^ 2 + 2 * v * p (m + 1) * (f (A.t (m + 1)) - av A m f) - v ^ 2 * p (m + 1) * A.h m / 2 ≤ ∑ i ∈ range (m + 1), R i
      --> q : m + 1 < A.n
      --> ⊢ ∑ i ∈ range (m + 1), … + 2 * v * p (m + 1 + 1) * (f (A.t (m + 1 + 1)) - av A (m + 1) f) - v ^ 2 * p (m + 1 + 1) * A.h (m + 1) / 2 ≤ ∑ i ∈ range (m + 1 + 1), R i
      have p0 : 0<A.g (m+2)-A.g m := by linarith [A.gl m (by omega), A.gl _ q]
      obtain ⟨u,hu⟩ : ∃ u, av A (m+1) f-av A m f = u*(A.g (m+2)-A.g m)/2 := ⟨2*(av A (m+1) f-av A m f)/(A.g (m+2)-A.g m), by field_simp⟩
      have a := ih (by omega) u; have b := k _ q u v
      --> a : ∑ i ∈ range m, 2 * p (i + 1) / (A.g (i + 2) - A.g i) * (av A (i + 1) f - av A i f) ^ 2 + 2 * u * p (m + 1) * (f (A.t (m + 1)) - av A m f) - u ^ 2 * p (m + 1) * A.h m / 2 ≤ ∑ i ∈ range (m + 1), R i
      --> b : 2 * u * p (m + 1) * (av A (m + 1) f - f (A.t (m + 1))) + 2 * v * p (m + 1 + 1) * (f (A.t (m + 1 + 1)) - av A (m + 1) f) - (u ^ 2 * p (m + 1) + v ^ 2 * p (m + 1 + 1)) * A.h (m + 1) / 2 ≤ R (m + 1)
      rw [sum_range_succ, sum_range_succ R, show 2*p (m+1)/(A.g (m+2)-A.g m)*(av A (m+1) f-av A m f)^2 = p (m+1)*u^2*(A.g (m+2)-A.g m)/2 by rw [hu]; /-> ⊢ … * (u * (A.g (m + 2) - A.g m) / 2) ^ 2 = … -/ field_simp]
      --> ⊢ ∑ x ∈ range m, 2 * p (x + 1) / (A.g (x + 2) - A.g x) * (av A (x + 1) f - av A x f) ^ 2 + p (m + 1) * u ^ 2 * (A.g (m + 2) - A.g m) / 2 + … - … ≤ ∑ x ∈ range (m + 1), R x + R (m + 1)
      unfold Ax.h at a b ⊢; /-> a : … - u ^ 2 * p (m + 1) * (A.g (m + 1) - A.g m) / 2 ≤ ∑ i ∈ range (m + 1), R i;  b : … - … * (A.g (m + 1 + 1) - A.g (m + 1)) / 2 ≤ R (m + 1)  ⊢ … - v ^ 2 * p (m + 1 + 1) * (A.g (m + 1 + 1) - A.g (m + 1)) / 2 ≤ … -/ linear_combination a+b-2*u*p (m+1)*hu
  rcases h : A.n with _ | m
  --> h : A.n = 0  ⊢ (Tq 0 … fun i => av A i f) ≤ ∑ i ∈ range 0, …
  · simp [Tq]
  --> m : ℕ;  h : A.n = m + 1  ⊢ (Tq (m + 1) … fun i => av A i f) ≤ ∑ i ∈ range (m + 1), …
  · simpa [Tq] using ind m (by omega) 0
def av2 (A B : Ax) (f : ℝ → ℝ → ℝ) (i j : ℕ) : ℝ := av A i fun x => av B j fun y => f x y
lemma half {A B : Ax} {Λ κ} (H : In1 B Λ κ) (k0 : ∀ j<B.n-1, 0≤κ j) {f g : ℝ → ℝ → ℝ} (a : Continuous fun p : ℝ × ℝ => f p.1 p.2) (b : Continuous fun p : ℝ × ℝ => g p.1 p.2)
    (d : ∀ x y, HasDerivAt (f x) (g x y) y) : ∑ i ∈ range A.n, A.h i*Tq B.n κ (av2 A B f i) ≤
    ∑ i ∈ range A.n, ∑ j ∈ range B.n, A.h i*(B.h j*(av2 A B (fun x y => g x y^2) i j-Λ*(av2 A B (fun x y => f x y^2) i j-av A i fun x => av B j (f x)^2))) := by
  refine sum_le_sum fun i p => ?_; rw [mem_range] at p; rw [← mul_sum]
  --> i : ℕ;  p : i < A.n
  --> ⊢ A.h i * Tq B.n κ (av2 A B f i) ≤ A.h i * ∑ i_1 ∈ range B.n, B.h i_1 * (av2 A B (fun x y => g x y ^ 2) i i_1 - Λ * (av2 A B (fun x y => f x y ^ 2) i i_1 - av A i fun x => av B i_1 (f x) ^ 2))
  refine mul_le_mul_of_nonneg_left ?_ (A.h0 p).le
  --> ⊢ Tq B.n κ (av2 A B f i) ≤ …
  have := av_mono p (fun x => H _ _ (d x) (by fun_prop)) (by unfold Tq; fun_prop) (by fun_prop)
  --> this : (av A i fun x => Tq B.n κ fun i => av B i (f x)) ≤ av A i fun x => ∑ i ∈ range B.n, B.h i * ((av B i fun x_1 => g x x_1 ^ 2) - Λ * ((av B i fun x_1 => f x x_1 ^ 2) - av B i (f x) ^ 2))
  unfold Tq at this
  --> this : (av A i fun x => ∑ i ∈ range (B.n - 1), κ i * ((fun i => av B i (f x)) (i + 1) - (fun i => av B i (f x)) i) ^ 2) ≤ …
  rw [av_sum _ _ _ (fun _ => by fun_prop), av_sum _ _ _ (fun _ => by fun_prop)] at this
  --> this : (∑ k ∈ range (B.n - 1), av A i fun x => κ k * ((fun i => av B i (f x)) (k + 1) - (fun i => av B i (f x)) k) ^ 2) ≤ ∑ k ∈ range B.n, av A i fun x => B.h k * ((av B k fun x_1 => g x x_1 ^ 2) - Λ * ((av B k fun x_1 => f x x_1 ^ 2) - av B k (f x) ^ 2))
  simp (disch := fun_prop) only [av_mul, av_sub] at this
  --> this : (∑ x ∈ range (B.n - 1), κ x * av A i fun x_1 => (av B (x + 1) (f x_1) - av B x (f x_1)) ^ 2) ≤ ∑ x ∈ range B.n, B.h x * ((av A i fun x_1 => av B x fun x => g x_1 x ^ 2) - Λ * ((av A i fun x_1 => av B x fun x => f x_1 x ^ 2) - av A i fun x_1 => av B x (f x_1) ^ 2))
  refine le_trans (sum_le_sum fun j q => mul_le_mul_of_nonneg_left ?_ (k0 j (mem_range.1 q))) this
  --> j : ℕ;  q : j ∈ range (B.n - 1)
  --> ⊢ (av2 A B f i (j + 1) - av2 A B f i j) ^ 2 ≤ av A i fun x => (av B (j + 1) (f x) - av B j (f x)) ^ 2
  refine le_trans ?_ (av_sq p _ (by fun_prop)); rw [av_sub _ _ (by fun_prop) (by fun_prop)]; /-> ⊢ … ≤ ((av A i fun x => av B (j + 1) (f x)) - av A i fun x => av B j (f x)) ^ 2 -/ rfl
def Qd (A B : Ax) (c x : ℕ → ℕ → ℝ) : ℝ := ∑ i ∈ range A.n, ∑ j ∈ range B.n, A.h i*B.h j*c i j*x i j^2
def Qk (A B : Ax) (κ κ' : ℕ → ℝ) (x : ℕ → ℕ → ℝ) : ℝ := ∑ j ∈ range B.n, B.h j*Tq A.n κ (x · j)+∑ i ∈ range A.n, A.h i*Tq B.n κ' (x i)
def Lf (A B : Ax) (v x : ℕ → ℕ → ℝ) : ℝ := ∑ i ∈ range A.n, ∑ j ∈ range B.n, v i j*x i j
lemma disc2 {A B : Ax} {Λ κ κ'} (L : 0≤Λ) (H : In1 A Λ κ) (H' : In1 B Λ κ') (k0 : ∀ j<A.n-1, 0≤κ j) (k1 : ∀ j<B.n-1, 0≤κ' j)
    {c d : ℕ → ℕ → ℝ} (c0 : ∀ i<A.n, ∀ j<B.n, 0≤c i j+Λ) (d0 : ∀ i<A.n, ∀ j<B.n, 0≤d i j) {f f1 f2 : ℝ → ℝ → ℝ} (f3 : ℝ → ℝ → ℝ)
    (D1 : ∀ y x, HasDerivAt (f · y) (f1 x y) x) (D2 : ∀ x y, HasDerivAt (f x) (f2 x y) y)
    (a : Continuous fun p : ℝ × ℝ => f p.1 p.2) (a1 : Continuous fun p : ℝ × ℝ => f1 p.1 p.2) (a2 : Continuous fun p : ℝ × ℝ => f2 p.1 p.2) (a3 : Continuous fun p : ℝ × ℝ => f3 p.1 p.2) :
    Qk A B κ κ' (av2 A B f)+Qd A B c (av2 A B f)+Qd A B d (av2 A B f3) ≤
    ∑ i ∈ range A.n, ∑ j ∈ range B.n, A.h i*B.h j*av2 A B (fun x y => f1 x y^2+f2 x y^2+d i j*f3 x y^2+c i j*f x y^2) i j := by
  have u := half (A := B) (f := fun y x => f x y) H k0 (by fun_prop) (by fun_prop) D1
  --> u : ∑ i ∈ range B.n, B.h i * Tq A.n κ (av2 B A (fun y x => f x y) i) ≤ ∑ i ∈ range B.n, ∑ j ∈ range A.n, B.h i * (A.h j * (av2 B A (fun x y => f1 y x ^ 2) i j - Λ * (av2 B A (fun x y => f y x ^ 2) i j - av B i fun x => (av A j fun x_1 => f x_1 x) ^ 2)))
  have v := half (A := A) H' k1 a a2 D2
  --> v : ∑ i ∈ range A.n, A.h i * Tq B.n κ' (av2 A B f i) ≤ ∑ i ∈ range A.n, ∑ j ∈ range B.n, A.h i * (B.h j * (av2 A B (fun x y => f2 x y ^ 2) i j - Λ * (av2 A B (fun x y => f x y ^ 2) i j - av A i fun x => av B j (f x) ^ 2)))
  have e : av2 B A (fun y x => f x y) = fun j i => av2 A B f i j := by funext j i; /-> j i : ℕ  ⊢ av2 B A (fun y x => f x y) j i = av2 A B f i j -/ exact av_swap A B i j a
  rw [e, sum_comm] at u; unfold Qk
  --> u : ∑ i ∈ range B.n, B.h i * Tq A.n κ ((fun j i => av2 A B f i j) i) ≤ ∑ y ∈ range A.n, ∑ x ∈ range B.n, B.h x * (A.h y * (av2 B A (fun x y => f1 y x ^ 2) x y - Λ * (av2 B A (fun x y => f y x ^ 2) x y - av B x fun x => (av A y fun x_1 => f x_1 x) ^ 2)))
  --> ⊢ (∑ j ∈ range B.n, B.h j * Tq A.n κ fun x => av2 A B f x j) + ∑ i ∈ range A.n, A.h i * Tq B.n κ' (av2 A B f i) + Qd A B c (av2 A B f) + Qd A B d (av2 A B f3) ≤ …
  refine (add_le_add (add_le_add (add_le_add u v) le_rfl) le_rfl).trans ?_
  --> ⊢ ∑ y ∈ range A.n, ∑ x ∈ range B.n, B.h x * (A.h y * (av2 B A (fun x y => f1 y x ^ 2) x y - Λ * (av2 B A (fun x y => f y x ^ 2) x y - av B x fun x => (av A y fun x_1 => f x_1 x) ^ 2))) + ∑ i ∈ range A.n, ∑ j ∈ range B.n, A.h i * (B.h j * (av2 A B (fun x y => f2 x y ^ 2) i j - Λ * (av2 A B (fun x y => f x y ^ 2) i j - av A i fun x => av B j (f x) ^ 2))) + Qd A B c (av2 A B f) + Qd A B d (av2 A B f3) ≤ …
  simp only [Qd, ← sum_add_distrib]; refine sum_le_sum fun i p => sum_le_sum fun j q => ?_
  --> i : ℕ;  p : i ∈ range A.n;  j : ℕ;  q : j ∈ range B.n
  --> ⊢ B.h j * (A.h i * (av2 B A (fun x y => f1 y x ^ 2) j i - Λ * (av2 B A (fun x y => f y x ^ 2) j i - av B j fun x => (av A i fun x_1 => f x_1 x) ^ 2))) + … + A.h i * B.h j * c i j * av2 A B f i j ^ 2 + A.h i * B.h j * d i j * av2 A B f3 i j ^ 2 ≤ …
  rw [mem_range] at p q
  --> p : i < A.n;  q : j < B.n
  have J {f : ℝ → ℝ → ℝ} (a : Continuous fun p : ℝ × ℝ => f p.1 p.2) : av2 A B f i j^2 ≤ av2 A B (fun x y => f x y^2) i j :=
    (av_sq p _ (by fun_prop)).trans (av_mono p (fun x => av_sq q _ (by fun_prop)) (by fun_prop) (by fun_prop))
  have K := av_mono q (fun y => av_sq p (fun x => av B j (f x)-f x y) (by fun_prop)) (by fun_prop) (by fun_prop)
  --> K : (av B j fun y => (av A i fun x => av B j (f x) - f x y) ^ 2) ≤ av B j fun y => av A i fun x => (av B j (f x) - f x y) ^ 2
  rw [av_swap A B i j (by fun_prop)] at K
  --> K : … ≤ av A i fun x => av B j fun y => (av B j (f x) - f x y) ^ 2
  simp (disch := fun_prop) only [av_sub, av_add, sub_sq, av_mul, av_const q] at K
  --> K : (((av A i fun x => av B j (f x)) ^ 2 - (2 * av A i fun x => av B j (f x)) * av B j fun x => av A i fun x_1 => f x_1 x) + av B j fun x => (av A i fun x_1 => f x_1 x) ^ 2) ≤ ((av A i fun x => av B j (f x) ^ 2) - av A i fun x => 2 * av B j (f x) * av B j (f x)) + av A i fun x => av B j fun x_1 => f x x_1 ^ 2
  simp only [mul_assoc, av_mul, ← sq, av_swap A B i j a] at K
  --> K : ((av A i fun x => av B j (f x)) ^ 2 - 2 * (av A i fun x => av B j (f x)) ^ 2 + …) ≤ ((av A i fun x => av B j (f x) ^ 2) - 2 * av A i fun x => av B j (f x) ^ 2) + …
  have j0 := J a; have j3 := J a3
  --> j0 : av2 A B f i j ^ 2 ≤ av2 A B (fun x y => f x y ^ 2) i j
  --> j3 : av2 A B f3 i j ^ 2 ≤ av2 A B (fun x y => f3 x y ^ 2) i j
  unfold av2 at *
  --> u : ∑ i ∈ range B.n, B.h i * Tq A.n κ ((fun j i => av A i fun x => av B j fun y => f x y) i) ≤ ∑ y ∈ range A.n, ∑ x ∈ range B.n, B.h x * (A.h y * ((av B x fun x => av A y fun y => (fun x y => f1 y x ^ 2) x y) - Λ * ((av B x fun x => av A y fun y => (fun x y => f y x ^ 2) x y) - …)))
  --> v : (∑ i ∈ range A.n, A.h i * Tq B.n κ' fun j => av A i fun x => av B j fun y => f x y) ≤ ∑ i ∈ range A.n, ∑ j ∈ range B.n, A.h i * (B.h j * ((av A i fun x => av B j fun y => (fun x y => f2 x y ^ 2) x y) - Λ * ((av A i fun x => av B j fun y => (fun x y => f x y ^ 2) x y) - av A i fun x => av B j (f x) ^ 2)))
  --> e : (fun i j => av B i fun x => av A j fun y => (fun y x => f x y) x y) = fun j i => av A i fun x => av B j fun y => f x y
  --> J : ∀ {f : ℝ → ℝ → ℝ}, (Continuous fun p => f p.1 p.2) → (av A i fun x => av B j fun y => f x y) ^ 2 ≤ av A i fun x => av B j fun y => (fun x y => f x y ^ 2) x y
  --> j0 : (av A i fun x => av B j fun y => f x y) ^ 2 ≤ av A i fun x => av B j fun y => (fun x y => f x y ^ 2) x y
  --> j3 : (av A i fun x => av B j fun y => f3 x y) ^ 2 ≤ av A i fun x => av B j fun y => (fun x y => f3 x y ^ 2) x y
  --> ⊢ (long)
  rw [av_swap A B i j (by fun_prop), av_swap A B i j (by fun_prop)]
  simp (disch := fun_prop) only [av_add, av_mul]
  have := A.h0 p; have := B.h0 q
  --> this✝ : 0 < A.h i;  this : 0 < B.h j  ⊢ (long)
  linear_combination A.h i*B.h j*(Λ*K+mul_le_mul_of_nonneg_left j0 (c0 i p j q)+mul_le_mul_of_nonneg_left j3 (d0 i p j q))

def fc (e f : ℝ → ℝ) : ℝ := ∫ t in -π..π, e t*f t
lemma pars {f : ℝ → ℝ} (c : Continuous f) : HasSum (fun m : ℤ => fc (fun t => Real.cos (m*t)) f^2+fc (fun t => Real.sin (m*t)) f^2) (2*π*∫ t in -π..π, f t^2) := by
  have l : -π<π := by linarith [Real.pi_pos]
  have := (hasSum_sq_fourierCoeffOn (f := fun t => (f t : ℂ)) l ((memLp_two_iff_integrable_sq_norm (Continuous.aestronglyMeasurable (by fun_prop))).2 (Continuous.integrableOn_Ioc (by fun_prop)))).mul_left ((2*π)^2)
  --> this : HasSum (fun i => (2 * π) ^ 2 * ‖fourierCoeffOn l (fun t => ↑(f t)) i‖ ^ 2) ((2 * π) ^ 2 * (π - -π)⁻¹ • ∫ (x : ℝ) in -π..π, ‖↑(f x)‖ ^ 2)
  have e (m : ℤ) : ∫ t in -π..π, fourier (-m) (t : AddCircle (π- -π)) • (f t : ℂ) = fc (fun t => Real.cos (m*t)) f-Complex.I*fc (fun t => Real.sin (m*t)) f := by
    simp only [fc, ← intervalIntegral.integral_ofReal]
    --> ⊢ … = (∫ (x : ℝ) in -π..π, ↑(Real.cos (↑m * x) * f x)) - Complex.I * ∫ (x : ℝ) in -π..π, ↑(Real.sin (↑m * x) * f x)
    rw [← intervalIntegral.integral_const_mul, ← intervalIntegral.integral_sub ii ii]; congr 1; funext t
    --> t : ℝ
    --> ⊢ (fourier (-m)) ↑t • ↑(f t) = ↑(Real.cos (↑m * t) * f t) - Complex.I * ↑(Real.sin (↑m * t) * f t)
    rw [fourier_coe_apply, show 2*(π:ℂ)*Complex.I*((-m:ℤ):ℂ)*t/((π- -π:ℝ):ℂ) = -(m*t)*Complex.I by push_cast; field_simp; ring, Complex.exp_mul_I]; simp; /-> ⊢ (Complex.cos (↑m * ↑t) + -(Complex.sin (↑m * ↑t) * Complex.I)) * ↑(f t) = Complex.cos (↑m * ↑t) * ↑(f t) - Complex.I * (Complex.sin (↑m * ↑t) * ↑(f t)) -/ ring
  have v : (2*π)^2*((π- -π)⁻¹ • ∫ t in -π..π, ‖(f t : ℂ)‖^2) = 2*π*∫ t in -π..π, f t^2 := by simp; field_simp; /-> ⊢ 2 * ∫ (t : ℝ) in -π..π, f t ^ 2 = (1 + 1) * ∫ (t : ℝ) in -π..π, f t ^ 2 -/ ring
  rw [v] at this
  --> this : HasSum … (2 * π * ∫ (t : ℝ) in -π..π, f t ^ 2)
  refine this.congr_fun fun m => ?_
  --> m : ℤ  ⊢ … = (2 * π) ^ 2 * ‖fourierCoeffOn l (fun t => ↑(f t)) m‖ ^ 2
  rw [fourierCoeffOn_eq_integral, e, norm_smul, mul_pow ‖_‖, Complex.sq_norm, Complex.normSq_apply]; simp; field_simp; /-> ⊢ (… + …) * (1 + 1) ^ 2 = (fc (fun t => Real.cos (↑m * t)) f ^ 2 + fc (fun t => Real.sin (↑m * t)) f ^ 2) * 2 ^ 2 -/ ring
def fx (e : ℝ → ℝ) (x : ℝ → ℕ → ℕ → ℝ) (i j : ℕ) : ℝ := fc e (x · i j)
def Par (x : ℝ → ℕ → ℕ → ℝ) (Q : (ℕ → ℕ → ℝ) → ℝ) := (Continuous fun t => Q (x t)) ∧
  HasSum (fun m : ℤ => Q (fx (fun t => Real.cos (m*t)) x)+Q (fx (fun t => Real.sin (m*t)) x)) (2*π*∫ t in -π..π, Q (x t))
lemma Par.add {x Q R} (a : Par x Q) (b : Par x R) : Par x fun y => Q y+R y := ⟨a.1.add b.1, by
  --> ⊢ HasSum (fun m => (fun y => Q y + R y) (fx (fun t => Real.cos (↑m * t)) x) + (fun y => Q y + R y) (fx (fun t => Real.sin (↑m * t)) x)) (2 * π * ∫ (t : ℝ) in -π..π, (fun y => Q y + R y) (x t))
  rw [intervalIntegral.integral_add (a.1.intervalIntegrable _ _) (b.1.intervalIntegrable _ _), mul_add]; /-> ⊢ HasSum … ((2 * π * ∫ (x_1 : ℝ) in -π..π, Q (x x_1)) + 2 * π * ∫ (x_1 : ℝ) in -π..π, R (x x_1)) -/ exact (a.2.add b.2).congr_fun fun m => by ring⟩
lemma Par.mul {x Q} (c : ℝ) (a : Par x Q) : Par x fun y => c*Q y := ⟨continuous_const.mul a.1, by
  --> ⊢ HasSum (fun m => (fun y => c * Q y) (fx (fun t => Real.cos (↑m * t)) x) + (fun y => c * Q y) (fx (fun t => Real.sin (↑m * t)) x)) (2 * π * ∫ (t : ℝ) in -π..π, (fun y => c * Q y) (x t))
  rw [intervalIntegral.integral_const_mul, mul_left_comm]; /-> ⊢ HasSum … (c * (2 * π * ∫ (x_1 : ℝ) in -π..π, Q (x x_1))) -/ exact (a.2.mul_left c).congr_fun fun m => by ring⟩
lemma Par.sum {x} {Q : ℕ → _} (n) (a : ∀ i, Par x (Q i)) : Par x fun y => ∑ i ∈ range n, Q i y := by
  induction n with
  --> ⊢ Par x fun y => ∑ i ∈ range 0, Q i y
  | zero => simp [Par, continuous_const, hasSum_zero]
  --> ih : Par x fun y => ∑ i ∈ range n, Q i y  ⊢ Par x fun y => ∑ i ∈ range (n + 1), Q i y
  | succ n ih => simp only [sum_range_succ]; /-> ⊢ Par x fun y => ∑ i ∈ range n, Q i y + Q n y -/ exact ih.add (a n)
lemma fourier_bound {A B κ κ' c d} (V : ℕ → ℕ → ℕ → ℕ → ℝ) (d0 : ∀ i<A.n, ∀ j<B.n, 0≤d i j) (V2 : ∀ r<6, V 2 r = 0)
    (H : ∀ m<3, ∀ x, 0 ≤ Qk A B κ κ' x+Qd A B c x+((m:ℕ):ℝ)^2*Qd A B d x+∑ r ∈ range 6, Lf A B (V m r) x^2)
    {x y : ℝ → ℕ → ℕ → ℝ} (D : ∀ i j t, HasDerivAt (x · i j) (y t i j) t) (cy : ∀ i j, Continuous (y · i j)) (per : x (-π) = x π) :
    -(2*π*∫ t in -π..π, (Qk A B κ κ' (x t)+Qd A B c (x t)+Qd A B d (y t))) ≤
    ∑ r ∈ range 6, (Lf A B (V 0 r) (fx (fun _ => 1) x)^2+2*(Lf A B (V 1 r) (fx Real.cos x)^2+Lf A B (V 1 r) (fx Real.sin x)^2)) := by
  have cx i j := cder (D i j)
  --> cx : ∀ (i j : ℕ), Continuous fun x_1 => x x_1 i j
  have p1 i j k l : Par x fun z => (z i j-z k l)^2 := ⟨by fun_prop, (pars (f := fun t => x t i j-x t k l) (by fun_prop)).congr_fun fun m => by
    --> i j k l : ℕ;  m : ℤ
    --> ⊢ (fun z => (z i j - z k l) ^ 2) (fx (fun t => Real.cos (↑m * t)) x) + (fun z => (z i j - z k l) ^ 2) (fx (fun t => Real.sin (↑m * t)) x) = (fc (fun t => Real.cos (↑m * t)) fun t => x t i j - x t k l) ^ 2 + (fc (fun t => Real.sin (↑m * t)) fun t => x t i j - x t k l) ^ 2
    simp only [fx, fc, mul_sub]; /-> ⊢ ((∫ (t : ℝ) in -π..π, Real.cos (↑m * t) * x t i j) - ∫ (t : ℝ) in -π..π, Real.cos (↑m * t) * x t k l) ^ 2 + ((∫ (t : ℝ) in -π..π, Real.sin (↑m * t) * x t i j) - ∫ (t : ℝ) in -π..π, Real.sin (↑m * t) * x t k l) ^ 2 = (∫ (t : ℝ) in -π..π, Real.cos (↑m * t) * x t i j - Real.cos (↑m * t) * x t k l) ^ 2 + (∫ (t : ℝ) in -π..π, Real.sin (↑m * t) * x t i j - Real.sin (↑m * t) * x t k l) ^ 2 -/ rw [intervalIntegral.integral_sub ii ii, intervalIntegral.integral_sub ii ii]⟩
  have p2 {x : ℝ → ℕ → ℕ → ℝ} (cx : ∀ i j, Continuous (x · i j)) c : Par x (Qd A B c) := .sum _ fun i => .sum _ fun j => .mul _ ⟨(cx i j).pow 2, pars (cx i j)⟩
  have p3 : Par x (Qk A B κ κ') := .add (.sum _ fun i => .mul _ (.sum _ fun j => .mul _ (p1 _ _ _ _))) (.sum _ fun i => .mul _ (.sum _ fun j => .mul _ (p1 _ _ _ _)))
  have a := p3.add (p2 cx c); have b := p2 cy d
  --> a : Par x fun y => Qk A B κ κ' y + Qd A B c y;  b : Par y (Qd A B d)
  rw [intervalIntegral.integral_add (a.1.intervalIntegrable _ _) (b.1.intervalIntegrable _ _), mul_add]
  --> ⊢ -((2 * π * ∫ (x_1 : ℝ) in -π..π, (fun y => Qk A B κ κ' y + Qd A B c y) (x x_1)) + 2 * π * ∫ (x : ℝ) in -π..π, Qd A B d (y x)) ≤ …
  have ibp (e e' : ℝ → ℝ) (m : ℝ) (de : ∀ t, HasDerivAt e (m*e' t) t) (ce : Continuous e') (pe : e (-π) = e π) : Qd A B d (fx e y) = m^2*Qd A B d (fx e' x) := by
    simp only [Qd, mul_sum, fx, fc]; refine sum_congr rfl fun i _ => sum_congr rfl fun j _ => ?_
    --> i : ℕ;  x✝¹ : i ∈ range A.n;  j : ℕ;  x✝ : j ∈ range B.n
    --> ⊢ A.h i * B.h j * d i j * (∫ (t : ℝ) in -π..π, e t * y t i j) ^ 2 = m ^ 2 * (A.h i * B.h j * d i j * (∫ (t : ℝ) in -π..π, e' t * x t i j) ^ 2)
    rw [intervalIntegral.integral_mul_deriv_eq_deriv_mul (fun t _ => de t) (fun t _ => D i j t) ii ii]
    --> ⊢ A.h i * B.h j * d i j * (e π * x π i j - e (-π) * x (-π) i j - ∫ (x_1 : ℝ) in -π..π, m * e' x_1 * x x_1 i j) ^ 2 = …
    simp only [pe, per, mul_assoc, intervalIntegral.integral_const_mul]; /-> ⊢ A.h i * (B.h j * (d i j * (e π * x π i j - e π * x π i j - m * ∫ (x_1 : ℝ) in -π..π, e' x_1 * x x_1 i j) ^ 2)) = m ^ 2 * (A.h i * (B.h j * (d i j * …))) -/ ring
  let R := fun m z => ∑ r ∈ range 6, Lf A B (V m r) z^2
  let f := fun m : ℤ => R (min m.natAbs 2) (fx (fun t => Real.cos (m*t)) x)+R (min m.natAbs 2) (fx (fun t => Real.sin (m*t)) x)
  have R2 z : R 2 z = 0 := sum_eq_zero fun r p => by simp [V2 r (mem_range.1 p), Lf]
  have s : HasSum f (∑ m ∈ {-1,0,1}, f m) := hasSum_sum_of_ne_finset_zero fun m p => by
    --> m : ℤ;  p : m ∉ {-1, 0, 1}  ⊢ f m = 0
    simp at p; /-> p : ¬m = -1 ∧ ¬m = 0 ∧ ¬m = 1 -/ simp only [f, show min m.natAbs 2 = 2 by omega, R2, add_zero]
  have k (m : ℤ) z : 0 ≤ Qk A B κ κ' z+Qd A B c z+(m:ℝ)^2*Qd A B d z+R (min m.natAbs 2) z := by
    have q : 0≤Qd A B d z := sum_nonneg fun i p => sum_nonneg fun j q => by
      --> i : ℕ;  p : i ∈ range A.n;  j : ℕ;  q : j ∈ range B.n  ⊢ 0 ≤ A.h i * B.h j * d i j * z i j ^ 2
      rw [mem_range] at p q; have := A.h0 p; have := B.h0 q; have := d0 i p j q; /-> p : i < A.n;  q : j < B.n;  this✝¹ : 0 < A.h i;  this✝ : 0 < B.h j;  this : 0 ≤ d i j -/ positivity
    have : ((min m.natAbs 2 : ℕ):ℝ)^2 ≤ (m:ℝ)^2 := calc
      _ ≤ (m.natAbs:ℝ)^2 := by gcongr; /-> ⊢ min m.natAbs 2 ≤ m.natAbs -/ omega
      _ = _ := by simp [Nat.cast_natAbs]
    linarith [H (min m.natAbs 2) (by omega) z, mul_le_mul_of_nonneg_right this q]
  have := ((a.2.add b.2).add s).nonneg fun m => by
    --> m : ℤ
    --> ⊢ 0 ≤ … (fx (fun t => Real.cos (↑m * t)) x) + (fun y => Qk A B κ κ' y + Qd A B c y) (fx (fun t => Real.sin (↑m * t)) x) + (Qd A B d (fx (fun t => Real.cos (↑m * t)) y) + Qd A B d (fx (fun t => Real.sin (↑m * t)) y)) + f m
    rw [ibp (fun t => Real.cos (m*t)) (fun t => Real.sin (m*t)) (-m) (fun t => ((hasDerivAt_id' t).const_mul _).cos.congr_deriv (by ring)) (by fun_prop) (by simp),
      ibp (fun t => Real.sin (m*t)) (fun t => Real.cos (m*t)) m (fun t => ((hasDerivAt_id' t).const_mul _).sin.congr_deriv (by ring)) (by fun_prop) (by simp)]
    --> ⊢ 0 ≤ … + ((-↑m) ^ 2 * Qd A B d (fx (fun t => Real.sin (↑m * t)) x) + ↑m ^ 2 * Qd A B d (fx (fun t => Real.cos (↑m * t)) x)) + f m
    linarith [k m (fx (fun t => Real.cos (m*t)) x), k m (fx (fun t => Real.sin (m*t)) x)]
  --> this : 0 ≤ ((2 * π * ∫ (t : ℝ) in -π..π, (fun y => Qk A B κ κ' y + Qd A B c y) (x t)) + 2 * π * ∫ (t : ℝ) in -π..π, Qd A B d (y t)) + ∑ m ∈ {-1, 0, 1}, f m
  have n v : Lf A B v (fx (fun t => -Real.sin t) x) = -Lf A B v (fx Real.sin x) := by simp [Lf, fx, fc]
  have e : ∑ m ∈ {-1,0,1}, f m = R 0 (fx (fun _ => 1) x)+2*(R 1 (fx Real.cos x)+R 1 (fx Real.sin x)) := by simp [f, R, n, show ∀ v, Lf A B v (fx (fun _ => 0) x) = 0 by simp [Lf, fx, fc]]; ring
  --> e : ∑ m ∈ {-1, 0, 1}, f m = R 0 (fx (fun x => 1) x) + 2 * (R 1 (fx Real.cos x) + R 1 (fx Real.sin x))
  rw [e] at this; simp only [sum_add_distrib, ← mul_sum]; /-> this : 0 ≤ … + (R 0 (fx (fun x => 1) x) + 2 * (R 1 (fx Real.cos x) + R 1 (fx Real.sin x)))  ⊢ -((2 * π * ∫ (x_1 : ℝ) in -π..π, Qk A B κ κ' (x x_1) + Qd A B c (x x_1)) + …) ≤ ∑ x_1 ∈ range 6, Lf A B (V 0 x_1) (fx (fun x => 1) x) ^ 2 + 2 * (∑ x_1 ∈ range 6, Lf A B (V 1 x_1) (fx Real.cos x) ^ 2 + ∑ x_1 ∈ range 6, Lf A B (V 1 x_1) (fx Real.sin x) ^ 2) -/ linarith

def qf (n : ℕ) (M : ℕ → ℕ → ℝ) (x : ℕ → ℝ) : ℝ := ∑ i ∈ range n, ∑ j ∈ range n, x i*M i j*x j
lemma qf_add (n x) (M N : ℕ → ℕ → ℝ) : qf n (fun i j => M i j+N i j) x = qf n M x+qf n N x := by simp only [qf, mul_add, add_mul, sum_add_distrib]
lemma qf_sub (n x) (M N : ℕ → ℕ → ℝ) : qf n (fun i j => M i j-N i j) x = qf n M x-qf n N x := by simp only [qf, mul_sub, sub_mul, sum_sub_distrib]
lemma qf_diag (n x) (d : ℕ → ℝ) : qf n (fun i j => if i=j then d i else 0) x = ∑ i ∈ range n, d i*x i^2 := sum_congr rfl fun i p => by simp [mem_range.1 p]; ring
lemma qf_sum (n x K) (M : ℕ → ℕ → ℕ → ℝ) : qf n (fun i j => ∑ k ∈ range K, M k i j) x = ∑ k ∈ range K, qf n (M k) x := by
  simp only [qf, mul_sum, sum_mul, sum_comm (s := range K) (t := range n)]
lemma qf_one (n x) (c : ℝ) (e : ℕ → ℝ) : qf n (fun i j => c*e i*e j) x = c*(∑ i ∈ range n, e i*x i)^2 := by
  rw [sq, sum_mul_sum]; simp only [qf, mul_sum]; exact sum_congr rfl fun i _ => sum_congr rfl fun j _ => by ring
lemma qf_one' (n x) (e : ℕ → ℝ) : qf n (fun i j => e i*e j) x = (∑ i ∈ range n, e i*x i)^2 := by simpa using qf_one n x 1 e
def Tm (n : ℕ) (κ : ℕ → ℝ) (i j : ℕ) : ℝ := (if i=j then (if i+1<n then κ i else 0)+(if 0< i then κ (i-1) else 0) else 0)-if j=i+1 then 2*κ i else 0
lemma qf_T (n κ x) : qf n (Tm n κ) x = Tq n κ x := by
  unfold Tm; rw [qf_sub, qf_diag]
  --> ⊢ ∑ i ∈ range n, ((if i + 1 < n then κ i else 0) + if 0 < i then κ (i - 1) else 0) * x i ^ 2 - qf n (fun i j => if j = i + 1 then 2 * κ i else 0) x = Tq n κ x
  cases n with
  --> ⊢ ∑ i ∈ range 0, ((if i + 1 < 0 then κ i else 0) + if 0 < i then κ (i - 1) else 0) * x i ^ 2 - qf 0 … x = Tq 0 κ x
  | zero => simp [qf, Tq]
  | succ n =>
    --> ⊢ ∑ i ∈ range (n + 1), ((if i + 1 < n + 1 then κ i else 0) + if 0 < i then κ (i - 1) else 0) * x i ^ 2 - qf (n + 1) … x = Tq (n + 1) κ x
    simp only [qf, add_mul, sum_add_distrib, mul_ite, ite_mul, mul_zero, zero_mul, sum_ite_eq', mem_range]
    --> ⊢ (((∑ x_1 ∈ range (n + 1), if x_1 + 1 < n + 1 then κ x_1 * x x_1 ^ 2 else 0) + ∑ x_1 ∈ range (n + 1), if 0 < x_1 then κ (x_1 - 1) * x x_1 ^ 2 else 0) - ∑ x_1 ∈ range (n + 1), if x_1 + 1 < n + 1 then x x_1 * (2 * κ x_1) * x (x_1 + 1) else 0) = Tq (n + 1) κ x
    rw [sum_range_succ, sum_range_succ', sum_range_succ]
    --> ⊢ ((∑ x_1 ∈ range n, …) + if n + 1 < n + 1 then κ n * x n ^ 2 else 0) + ((∑ k ∈ range n, if 0 < k + 1 then κ (k + 1 - 1) * x (k + 1) ^ 2 else 0) + if 0 < 0 then κ (0 - 1) * x 0 ^ 2 else 0) - ((∑ x_1 ∈ range n, …) + if n + 1 < n + 1 then x n * (2 * κ n) * x (n + 1) else 0) = Tq (n + 1) κ x
    simp only [lt_irrefl, if_false, add_zero, ← sum_add_distrib, ← sum_sub_distrib]
    --> ⊢ ∑ x_1 ∈ range n, (((if x_1 + 1 < n + 1 then κ x_1 * x x_1 ^ 2 else 0) + if 0 < x_1 + 1 then κ (x_1 + 1 - 1) * x (x_1 + 1) ^ 2 else 0) - …) = Tq (n + 1) κ x
    refine sum_congr rfl fun i p => ?_; simp [show i<n from mem_range.1 p]; /-> i : ℕ;  p : i ∈ range (n + 1 - 1)  ⊢ κ i * x i ^ 2 + κ i * x (i + 1) ^ 2 - x i * (2 * κ i) * x (i + 1) = κ i * (x (i + 1) - x i) ^ 2 -/ ring
lemma sum_KL (K L : ℕ) (f : ℕ → ℝ) : ∑ a ∈ range (K*L), f a = ∑ k ∈ range K, ∑ l ∈ range L, f (k*L+l) := by
  induction K with
  | zero => simp
  | succ K ih => rw [Nat.succ_mul, sum_range_add, ih, sum_range_succ]
lemma spec2 {A B : Ax} {κ κ' : ℕ → ℝ} (k1 : ∀ j<B.n-1, 0≤κ' j) {K L : ℕ} {Λ : ℝ} {aa be : ℕ → ℝ} {ex ey : ℕ → ℕ → ℝ}
    (h1 : psd A.n fun i j => Tm A.n κ i j+∑ k ∈ range K, aa k*ex k i*ex k j-if i=j then Λ*A.h i else 0)
    (h2 : psd A.n fun i j => (if i=j then A.h i else 0)-∑ k ∈ range K, ex k i*ex k j)
    (h3 : ∀ k<K, psd B.n fun i j => Tm B.n κ' i j+∑ l ∈ range L, be (k*L+l)*ey l i*ey l j-if i=j then aa k*B.h i else 0) (x) :
    Qd A B (fun _ _ => Λ) x ≤ Qk A B κ κ' x+∑ a ∈ range (K*L), be a*Lf A B (fun i j => ex (a/L) i*ey (a%L) j) x^2 := by
  have a x : 0 ≤ qf _ _ x := h1 x
  --> a : ∀ (x : ℕ → ℝ), 0 ≤ qf A.n (fun i j => Tm A.n κ i j + ∑ k ∈ range K, aa k * ex k i * ex k j - if i = j then Λ * A.h i else 0) x
  have b x : 0 ≤ qf _ _ x := h2 x
  --> b : ∀ (x : ℕ → ℝ), 0 ≤ qf A.n (fun i j => (if i = j then A.h i else 0) - ∑ k ∈ range K, ex k i * ex k j) x
  have c k p x : 0 ≤ qf _ _ x := h3 k (mem_range.1 p) x
  --> c : ∀ k ∈ range K, ∀ (x : ℕ → ℝ), 0 ≤ qf B.n (fun i j => Tm B.n κ' i j + ∑ l ∈ range L, be (k * L + l) * ey l i * ey l j - if i = j then aa k * B.h i else 0) x
  simp only [qf_sub, qf_add, qf_diag, qf_sum, qf_one, qf_one', qf_T, sub_nonneg] at a b c
  --> a : ∀ (x : ℕ → ℝ), ∑ i ∈ range A.n, Λ * A.h i * x i ^ 2 ≤ Tq A.n κ x + ∑ x_1 ∈ range K, aa x_1 * (∑ i ∈ range A.n, ex x_1 i * x i) ^ 2
  --> b : ∀ (x : ℕ → ℝ), ∑ x_1 ∈ range K, (∑ i ∈ range A.n, ex x_1 i * x i) ^ 2 ≤ ∑ i ∈ range A.n, A.h i * x i ^ 2
  --> c : ∀ k ∈ range K, ∀ (x : ℕ → ℝ), ∑ i ∈ range B.n, aa k * B.h i * x i ^ 2 ≤ Tq B.n κ' x + ∑ x_1 ∈ range L, be (k * L + x_1) * (∑ i ∈ range B.n, ey x_1 i * x i) ^ 2
  let y := fun k j => ∑ i ∈ range A.n, ex k i*x i j
  have s1 : Qd A B (fun _ _ => Λ) x ≤ ∑ j ∈ range B.n, B.h j*Tq A.n κ (x · j)+∑ k ∈ range K, ∑ j ∈ range B.n, aa k*B.h j*y k j^2 := by
    rw [Qd, sum_comm, sum_comm (s := range K), ← sum_add_distrib]; refine sum_le_sum fun j q => ?_
    --> j : ℕ;  q : j ∈ range B.n
    --> ⊢ ∑ x_1 ∈ range A.n, A.h x_1 * B.h j * Λ * x x_1 j ^ 2 ≤ (B.h j * Tq A.n κ fun x_1 => x x_1 j) + ∑ x ∈ range K, aa x * B.h j * y x j ^ 2
    have := mul_le_mul_of_nonneg_left (a (x · j)) (B.h0 (mem_range.1 q)).le
    --> this : B.h j * ∑ i ∈ range A.n, Λ * A.h i * x i j ^ 2 ≤ B.h j * ((Tq A.n κ fun x_1 => x x_1 j) + ∑ x_1 ∈ range K, aa x_1 * (∑ i ∈ range A.n, ex x_1 i * x i j) ^ 2)
    rw [mul_add, mul_sum, mul_sum] at this
    --> this : ∑ i ∈ range A.n, B.h j * (Λ * A.h i * x i j ^ 2) ≤ (B.h j * Tq A.n κ fun x_1 => x x_1 j) + ∑ i ∈ range K, B.h j * (aa i * (∑ i_1 ∈ range A.n, ex i i_1 * x i_1 j) ^ 2)
    exact (sum_congr rfl fun _ _ => by ring).trans_le (this.trans_eq (congrArg _ (sum_congr rfl fun _ _ => by ring)))
  --> s1 : Qd A B (fun x x_1 => Λ) x ≤ (∑ j ∈ range B.n, B.h j * Tq A.n κ fun x_1 => x x_1 j) + ∑ k ∈ range K, ∑ j ∈ range B.n, aa k * B.h j * y k j ^ 2
  have s2 := sum_le_sum fun k p => c k p (y k)
  --> s2 : ∑ i ∈ range K, ∑ i_1 ∈ range B.n, aa i * B.h i_1 * y i i_1 ^ 2 ≤ ∑ i ∈ range K, (Tq B.n κ' (y i) + ∑ x ∈ range L, be (i * L + x) * (∑ i_1 ∈ range B.n, ey x i_1 * y i i_1) ^ 2)
  have s3 : ∑ k ∈ range K, Tq B.n κ' (y k) ≤ ∑ i ∈ range A.n, A.h i*Tq B.n κ' (x i) := by
    simp only [Tq, mul_sum]; rw [sum_comm, sum_comm (s := range A.n)]; refine sum_le_sum fun j q => ?_
    --> j : ℕ;  q : j ∈ range (B.n - 1)
    --> ⊢ ∑ x ∈ range K, κ' j * (y x (j + 1) - y x j) ^ 2 ≤ ∑ x_1 ∈ range A.n, A.h x_1 * (κ' j * (x x_1 (j + 1) - x x_1 j) ^ 2)
    simpa only [mul_sum, mul_sub, sum_sub_distrib, mul_left_comm] using mul_le_mul_of_nonneg_left (b fun i => x i (j+1)-x i j) (k1 j (mem_range.1 q))
  have s4 : ∑ a ∈ range (K*L), be a*Lf A B (fun i j => ex (a/L) i*ey (a%L) j) x^2 = ∑ k ∈ range K, ∑ l ∈ range L, be (k*L+l)*(∑ j ∈ range B.n, ey l j*y k j)^2 := by
    rw [sum_KL]; refine sum_congr rfl fun k _ => sum_congr rfl fun l p => ?_; rw [mem_range] at p
    --> k : ℕ;  x✝ : k ∈ range K;  l : ℕ;  p : l < L
    --> ⊢ be (k * L + l) * Lf A B (fun i j => ex ((k * L + l) / L) i * ey ((k * L + l) % L) j) x ^ 2 = …
    rw [Nat.mul_add_mod_of_lt p, show (k*L+l)/L = k from Nat.div_eq_of_lt_le (by omega) (by linarith), Lf, sum_comm]
    --> ⊢ be (k * L + l) * (∑ y ∈ range B.n, ∑ x_1 ∈ range A.n, ex k x_1 * ey l y * x x_1 y) ^ 2 = …
    simp only [y, mul_sum, mul_assoc, mul_left_comm]
  rw [sum_add_distrib] at s2; unfold Qk; /-> s2 : … ≤ ∑ x ∈ range K, Tq B.n κ' (y x) + ∑ x ∈ range K, ∑ x_1 ∈ range L, be (x * L + x_1) * (∑ i ∈ range B.n, ey x_1 i * y x i) ^ 2  ⊢ Qd A B (fun x x_1 => Λ) x ≤ (∑ j ∈ range B.n, B.h j * Tq A.n κ fun x_1 => x x_1 j) + ∑ i ∈ range A.n, A.h i * Tq B.n κ' (x i) + … -/ linarith
def comb (n : ℕ) (E : ℕ → ℕ → ℕ → ℝ) (z : ℕ → ℝ) (i j : ℕ) : ℝ := ∑ a ∈ range n, E a i j*z a
lemma Lf_comb (A B n E z x) : Lf A B (comb n E z) x = ∑ a ∈ range n, z a*Lf A B (E a) x := by
  simp only [Lf, comb, sum_mul, mul_sum, sum_comm (s := range n), mul_assoc, mul_left_comm]
lemma gram_eq (N N' n L : ℕ) (ex ey W : ℕ → ℕ → ℝ) (z) :
    qf n (fun a b => ∑ i ∈ range N, ex (a/L) i*ex (b/L) i*if min (a%L) (b%L) ≤ max (a%L) (b%L) then ∑ j ∈ range N', ey (min (a%L) (b%L)) j*ey (max (a%L) (b%L)) j/W i j else 0) z =
    ∑ i ∈ range N, ∑ j ∈ range N', (W i j)⁻¹*comb n (fun a i j => ex (a/L) i*ey (a%L) j) z i j^2 := by
  simp only [comb, ← qf_one, ← qf_sum]; congr 1; funext a b
  --> a b : ℕ
  --> ⊢ (∑ i ∈ range N, …) = ∑ k ∈ range N, ∑ k_1 ∈ range N', (W k k_1)⁻¹ * (ex (a / L) k * ey (a % L) k_1) * (ex (b / L) k * ey (b % L) k_1)
  simp only [min_le_max, if_true, mul_sum]; refine sum_congr rfl fun i _ => sum_congr rfl fun j _ => ?_
  --> i : ℕ;  x✝¹ : i ∈ range N;  j : ℕ;  x✝ : j ∈ range N'
  --> ⊢ ex (a / L) i * ex (b / L) i * (… / W i j) = (W i j)⁻¹ * (ex (a / L) i * ey (a % L) j) * (ex (b / L) i * ey (b % L) j)
  rcases le_total (a%L) (b%L) with h | h <;> simp [h] <;> ring
lemma bazley {A B : Ax} {n} {E} {be : ℕ → ℝ} {V M D : ℕ → ℕ → ℝ} (D0 : ∀ i<A.n, ∀ j<B.n, 0<D i j)
    (hM : ∀ z, qf n M z = ∑ i ∈ range A.n, ∑ j ∈ range B.n, (A.h i*B.h j*D i j)⁻¹*comb n E z i j^2)
    {MN : ℕ → ℕ → ℝ} (e : ∀ a b, MN a b = M a b*be b-∑ r ∈ range 6, (∑ c ∈ range n, M a c*V r c)*V r b)
    (h : psd n fun a b => (if a=b then be a else 0)-∑ r ∈ range 6, V r a*V r b-(be a*MN a b-∑ r ∈ range 6, V r a*∑ c ∈ range n, V r c*MN c b)) (x) :
    ∑ a ∈ range n, be a*Lf A B (E a) x^2 ≤ Qd A B D x+∑ r ∈ range 6, Lf A B (comb n E (V r)) x^2 := by
  let y := fun a => Lf A B (E a) x
  let z := fun a => be a*y a-∑ r ∈ range 6, V r a*∑ b ∈ range n, V r b*y b
  have k (u : ℕ → ℝ) : ∑ a ∈ range n, y a*(be a*u a-∑ r ∈ range 6, V r a*∑ c ∈ range n, V r c*u c) = ∑ a ∈ range n, z a*u a := by
    simp only [z, mul_sub, sub_mul, sum_sub_distrib]; congr 1
    --> ⊢ ∑ x ∈ range n, y x * (be x * u x) = ∑ x ∈ range n, be x * y x * u x
    · exact sum_congr rfl fun _ _ => by ring
    --> ⊢ ∑ x ∈ range n, y x * ∑ r ∈ range 6, V r x * ∑ c ∈ range n, V r c * u c = ∑ x ∈ range n, (∑ r ∈ range 6, V r x * ∑ b ∈ range n, V r b * y b) * u x
    simp only [mul_sum, sum_mul, sum_comm (s := range 6)]; rw [sum_comm]
    --> ⊢ ∑ y_1 ∈ range n, ∑ x ∈ range n, ∑ i ∈ range 6, y x * (V i x * (V i y_1 * u y_1)) = ∑ x ∈ range n, ∑ x_1 ∈ range n, ∑ i ∈ range 6, V i x * (V i x_1 * y x_1) * u x
    exact sum_congr rfl fun _ _ => sum_congr rfl fun _ _ => sum_congr rfl fun _ _ => by ring
  have a : 0≤qf _ _ y := h y
  --> a : 0 ≤ qf n (fun a b => (if a = b then be a else 0) - ∑ r ∈ range 6, V r a * V r b - (be a * MN a b - ∑ r ∈ range 6, V r a * ∑ c ∈ range n, V r c * MN c b)) y
  have e1 : qf n (fun a b => be a*MN a b-∑ r ∈ range 6, V r a*∑ c ∈ range n, V r c*MN c b) y = qf n M z := by
    unfold qf; rw [sum_comm]; simp only [← sum_mul, k]; simp only [sum_mul]; rw [sum_comm]
    --> ⊢ ∑ y_1 ∈ range n, ∑ x ∈ range n, z y_1 * MN y_1 x * y x = ∑ i ∈ range n, ∑ j ∈ range n, z i * M i j * z j
    refine sum_congr rfl fun a _ => ?_; simp only [mul_assoc, ← mul_sum]; congr 1
    --> a : ℕ;  x✝ : a ∈ range n  ⊢ ∑ i ∈ range n, MN a i * y i = ∑ i ∈ range n, M a i * z i
    simpa only [e, mul_comm] using k (M a)
  have e2 : Lf A B (comb n E z) x = ∑ a ∈ range n, be a*y a^2-∑ r ∈ range 6, (∑ a ∈ range n, V r a*y a)^2 := by
    rw [Lf_comb]; simp only [z, sub_mul, sum_sub_distrib, sq, sum_mul]; congr 1
    --> ⊢ ∑ x_1 ∈ range n, be x_1 * y x_1 * Lf A B (E x_1) x = ∑ x ∈ range n, be x * (y x * y x)
    · exact sum_congr rfl fun _ _ => by ring
    --> ⊢ ∑ x_1 ∈ range n, ∑ i ∈ range 6, (V i x_1 * ∑ b ∈ range n, V i b * y b) * Lf A B (E x_1) x = ∑ x ∈ range 6, ∑ i ∈ range n, V x i * y i * ∑ a ∈ range n, V x a * y a
    rw [sum_comm]; /-> ⊢ ∑ y_1 ∈ range 6, ∑ x_1 ∈ range n, (V y_1 x_1 * ∑ b ∈ range n, V y_1 b * y b) * Lf A B (E x_1) x = … -/ exact sum_congr rfl fun _ _ => sum_congr rfl fun _ _ => by ring
  rw [qf_sub, e1, qf_sub, qf_diag, qf_sum] at a; simp only [qf_one'] at a
  --> a : 0 ≤ ∑ i ∈ range n, be i * y i ^ 2 - ∑ x ∈ range 6, (∑ i ∈ range n, V x i * y i) ^ 2 - qf n M z
  have b : 2*Lf A B (comb n E z) x ≤ Qd A B D x+qf n M z := by
    simp only [hM, Lf, Qd, mul_sum, ← sum_add_distrib]; refine sum_le_sum fun i p => sum_le_sum fun j q => ?_
    --> i : ℕ;  p : i ∈ range A.n;  j : ℕ;  q : j ∈ range B.n
    --> ⊢ 2 * (comb n E z i j * x i j) ≤ A.h i * B.h j * D i j * x i j ^ 2 + (A.h i * B.h j * D i j)⁻¹ * comb n E z i j ^ 2
    rw [mem_range] at p q
    --> p : i < A.n;  q : j < B.n
    have := mul_pos (mul_pos (A.h0 p) (B.h0 q)) (D0 i p j q)
    --> this : 0 < A.h i * B.h j * D i j
    generalize A.h i*B.h j*D i j = w at this ⊢
    --> w : ℝ;  this : 0 < w  ⊢ 2 * (comb n E z i j * x i j) ≤ w * x i j ^ 2 + w⁻¹ * comb n E z i j ^ 2
    field_simp; /-> ⊢ 2 * comb n E z i j * x i j * w ≤ x i j ^ 2 * w ^ 2 + comb n E z i j ^ 2 -/ linarith [sq_nonneg (w*x i j-comb n E z i j)]
  simp only [Lf_comb]; /-> ⊢ … ≤ Qd A B D x + ∑ x_1 ∈ range 6, (∑ a ∈ range n, V x_1 a * Lf A B (E a) x) ^ 2 -/ linarith
open scoped Real
def PS (q : Space) : Space := !₂[1.274*Real.sinh (q 1)*Real.sin (q 2)*Real.cos (q 0), 1.274*Real.sinh (q 1)*Real.sin (q 2)*Real.sin (q 0), 1.274*Real.cosh (q 1)*(-Real.cos (q 2))]
def v3 (a b c : ℝ) : Space := a • ee 0+b • ee 1+c • ee 2
@[simp] lemma v30 (a b c) : v3 a b c 0 = a := by simp [v3, ee]
@[simp] lemma v31 (a b c) : v3 a b c 1 = b := by simp [v3, ee]
@[simp] lemma v32 (a b c) : v3 a b c 2 = c := by simp [v3, ee]
@[fun_prop] lemma v3c : Continuous fun p : ℝ × ℝ × ℝ => v3 p.1 p.2.1 p.2.2 := by unfold v3; fun_prop
lemma ext3 {x y : Space} (a : x 0 = y 0) (b : x 1 = y 1) (c : x 2 = y 2) : x = y := by ext k; fin_cases k <;> assumption
lemma PS_cd : ContDiff ℝ (⊤:ℕ∞) PS := by
  rw [contDiff_euclidean]; intro k; /-> k : Fin 3  ⊢ ContDiff ℝ ↑⊤ fun x => (PS x).ofLp k -/ fin_cases k <;> simp [PS] <;> fun_prop
@[fun_prop] lemma PS_c : Continuous PS := PS_cd.continuous
lemma PS_d : Differentiable ℝ PS := PS_cd.differentiable (by simp)
open Real in
lemma PS_f (q v : Space) : fderiv ℝ PS q v = v3
    (1.274*((cosh (q 1)*sin (q 2)*v 1+sinh (q 1)*cos (q 2)*v 2)*cos (q 0)-sinh (q 1)*sin (q 2)*sin (q 0)*v 0))
    (1.274*((cosh (q 1)*sin (q 2)*v 1+sinh (q 1)*cos (q 2)*v 2)*sin (q 0)+sinh (q 1)*sin (q 2)*cos (q 0)*v 0))
    (1.274*(cosh (q 1)*sin (q 2)*v 2-sinh (q 1)*cos (q 2)*v 1)) := by
  have h (k : Fin 3) : HasDerivAt (fun t : ℝ => PS (q+t • v) k) (fderiv ℝ PS q v k) 0 :=
    (EuclideanSpace.proj k : Space →L[ℝ] ℝ).hasFDerivAt.comp_hasDerivAt 0 ((PS_d q).hasFDerivAt.hasLineDerivAt v)
  have l k : HasDerivAt (fun t : ℝ => q k+t*v k) (v k) 0 := (hasDerivAt_mul_const _).const_add _
  have s := ((l 1).sinh.const_mul 1.274).fun_mul (l 2).sin
  --> s : HasDerivAt (fun i => 1.274 * sinh (q.ofLp 1 + i * v.ofLp 1) * sin (q.ofLp 2 + i * v.ofLp 2)) (1.274 * (cosh (q.ofLp 1 + 0 * v.ofLp 1) * v.ofLp 1) * sin (q.ofLp 2 + 0 * v.ofLp 2) + 1.274 * sinh (q.ofLp 1 + 0 * v.ofLp 1) * (cos (q.ofLp 2 + 0 * v.ofLp 2) * v.ofLp 2)) 0
  refine ext3 (((h 0).unique (s.fun_mul (l 0).cos)).trans ?_) (((h 1).unique (s.fun_mul (l 0).sin)).trans ?_) (((h 2).unique (((l 1).cosh.const_mul 1.274).fun_mul (l 2).cos.fun_neg)).trans ?_) <;> simp only [v30, v31, v32, zero_smul, zero_mul, add_zero] <;> ring
structure At (y : Space) (X Y : ℝ) : Prop where
  x : 1<X
  l : -1<Y
  u : Y<1
  z : y 2 = 1.274*X*Y
  s : y 0^2+y 1^2 = 1.274^2*((X^2-1)*(1-Y^2))
lemma At.dist {y X Y} (h : At y X Y) (z) : ‖y-ax z‖^2 = ds X Y z := by simp [nsq, ax, h.s, h.z, ds]; /-> ⊢ 1.274 ^ 2 * ((X ^ 2 - 1) * (1 - Y ^ 2)) + (1.274 * X * Y - z) ^ 2 = 1.274 ^ 2 * (X ^ 2 + Y ^ 2 - 1) - 2 * 1.274 * X * Y * z + z ^ 2 -/ ring
lemma At.r {y X Y} (h : At y X Y) : ‖y-ax (-1.274)‖ = 1.274*(X+Y) ∧ ‖y-ax 1.274‖ = 1.274*(X-Y) := by
  constructor <;> rw [← sq_eq_sq₀ (norm_nonneg _) (by linarith [h.x,h.l,h.u]), h.dist, ds] <;> ring
lemma PS_at {q : Space} (a : 0<q 1) (b : q 2 ∈ Set.Ioo 0 π) : At (PS q) (Real.cosh (q 1)) (-Real.cos (q 2)) := by
  have := Real.sin_pos_of_mem_Ioo b; have := Real.sin_sq (q 2)
  --> this✝ : 0 < Real.sin (q.ofLp 2);  this : Real.sin (q.ofLp 2) ^ 2 = 1 - Real.cos (q.ofLp 2) ^ 2
  refine ⟨Real.one_lt_cosh.2 a.ne', by nlinarith, by nlinarith, rfl, ?_⟩
  --> ⊢ (PS q).ofLp 0 ^ 2 + (PS q).ofLp 1 ^ 2 = 1.274 ^ 2 * ((Real.cosh (q.ofLp 1) ^ 2 - 1) * (1 - (-Real.cos (q.ofLp 2)) ^ 2))
  simp [PS, mul_pow, Real.sin_sq, Real.sinh_sq]; /-> ⊢ 1.274 ^ 2 * (Real.cosh (q.ofLp 1) ^ 2 - 1) * (1 - Real.cos (q.ofLp 2) ^ 2) * Real.cos (q.ofLp 0) ^ 2 + 1.274 ^ 2 * (Real.cosh (q.ofLp 1) ^ 2 - 1) * (1 - Real.cos (q.ofLp 2) ^ 2) * (1 - Real.cos (q.ofLp 0) ^ 2) = 1.274 ^ 2 * ((Real.cosh (q.ofLp 1) ^ 2 - 1) * (1 - Real.cos (q.ofLp 2) ^ 2)) -/ ring
def Dom : Set Space := {q | q 0 ∈ Set.Ioc (-π) π ∧ 0<q 1 ∧ q 2 ∈ Set.Ioo 0 π}
lemma PS_inj : Set.InjOn PS Dom := by
  intro p a q b e
  --> p : Space;  a : p ∈ Dom;  q : Space;  b : q ∈ Dom;  e : PS p = PS q  ⊢ p = q
  have u := (PS_at a.2.1 a.2.2).r; have v := (PS_at b.2.1 b.2.2).r; rw [e] at u
  --> u : ‖PS q - ax (-1.274)‖ = 1.274 * (Real.cosh (p.ofLp 1) + -Real.cos (p.ofLp 2)) ∧ ‖PS q - ax 1.274‖ = 1.274 * (Real.cosh (p.ofLp 1) - -Real.cos (p.ofLp 2))
  --> v : ‖PS q - ax (-1.274)‖ = 1.274 * (Real.cosh (q.ofLp 1) + -Real.cos (q.ofLp 2)) ∧ ‖PS q - ax 1.274‖ = 1.274 * (Real.cosh (q.ofLp 1) - -Real.cos (q.ofLp 2))
  have e1 : p 1 = q 1 := Real.cosh_strictMonoOn.injOn a.2.1.le b.2.1.le (by linarith [u.1,u.2,v.1,v.2])
  have e2 : p 2 = q 2 := Real.injOn_cos (Set.Ioo_subset_Icc_self a.2.2) (Set.Ioo_subset_Icc_self b.2.2) (by linarith [u.1,u.2,v.1,v.2])
  have n : 1.274*Real.sinh (q 1)*Real.sin (q 2) ≠ 0 := by have := Real.sin_pos_of_mem_Ioo b.2.2; have := b.2.1; /-> this✝ : 0 < Real.sin (q.ofLp 2);  this : 0 < q.ofLp 1 -/ positivity
  simp only [PS, e1, e2] at e
  --> e : !₂[1.274 * Real.sinh (q.ofLp 1) * Real.sin (q.ofLp 2) * Real.cos (p.ofLp 0), 1.274 * Real.sinh (q.ofLp 1) * Real.sin (q.ofLp 2) * Real.sin (p.ofLp 0), 1.274 * Real.cosh (q.ofLp 1) * -Real.cos (q.ofLp 2)] = !₂[1.274 * Real.sinh (q.ofLp 1) * Real.sin (q.ofLp 2) * Real.cos (q.ofLp 0), 1.274 * Real.sinh (q.ofLp 1) * Real.sin (q.ofLp 2) * Real.sin (q.ofLp 0), 1.274 * Real.cosh (q.ofLp 1) * -Real.cos (q.ofLp 2)]
  have c : Real.cos (p 0) = Real.cos (q 0) := mul_left_cancel₀ n (congrArg (· 0) e)
  have s : Real.sin (p 0) = Real.sin (q 0) := mul_left_cancel₀ n (congrArg (· 1) e)
  refine ext3 ?_ e1 e2
  --> ⊢ p.ofLp 0 = q.ofLp 0
  rw [← Real.Angle.toReal_coe_eq_self_iff_mem_Ioc.2 a.1, Real.Angle.cos_sin_inj c s, Real.Angle.toReal_coe_eq_self_iff_mem_Ioc.2 b.1]
lemma PS_surj (y : Space) (h : y 0 ≠ 0) : y ∈ PS '' Dom := by
  let w : ℂ := ⟨y 0, y 1⟩
  have w0 : 0<‖w‖ := norm_pos_iff.2 fun e => h (congrArg Complex.re e)
  obtain ⟨m,n,m0,a,b⟩ : ∃ m n : ℝ, 0≤ m ∧ 1.274*Real.sinh m*Real.sin n = ‖w‖ ∧ 1.274*Real.cosh m*(-Real.cos n) = y 2 := by
    obtain ⟨z,e⟩ := Complex.cos_surjective ⟨-y 2/1.274, -‖w‖/1.274⟩
    --> z : ℂ;  e : Complex.cos z = { re := -y.ofLp 2 / 1.274, im := -‖w‖ / 1.274 }
    rw [Complex.cos_eq, Complex.ext_iff] at e
    --> e : (Complex.cos ↑z.re * Complex.cosh ↑z.im - Complex.sin ↑z.re * Complex.sinh ↑z.im * Complex.I).re = ….re ∧ (Complex.cos ↑z.re * Complex.cosh ↑z.im - Complex.sin ↑z.re * Complex.sinh ↑z.im * Complex.I).im = { re := -y.ofLp 2 / 1.274, im := -‖w‖ / 1.274 }.im
    simp [Complex.cos_ofReal_re, Complex.sin_ofReal_re, Complex.cosh_ofReal_re, Complex.sinh_ofReal_re] at e
    --> e : Real.cos z.re * Real.cosh z.im = -y.ofLp 2 / 1.274 ∧ -(Real.sin z.re * Real.sinh z.im) = -‖w‖ / 1.274
    rcases le_total 0 z.im with p | p
    --> p : 0 ≤ z.im
    · exact ⟨z.im,z.re,p,by linear_combination -1.274*e.2,by linear_combination -1.274*e.1⟩
    --> p : z.im ≤ 0
    · exact ⟨-z.im,-z.re,by linarith,by simp; linear_combination -1.274*e.2,by simp; /-> ⊢ -(1.274 * Real.cosh z.im * Real.cos z.re) = y.ofLp 2 -/ linear_combination -1.274*e.1⟩
  obtain ⟨k,k1,k2,s,c⟩ : ∃ k, -π<k ∧ k≤π ∧ Real.sin k = Real.sin n ∧ Real.cos k = Real.cos n :=
    ⟨(n:Real.Angle).toReal, Real.Angle.neg_pi_lt_toReal _, Real.Angle.toReal_le_pi _, by simp, by simp⟩
  rw [← s] at a; rw [← c] at b
  --> b : 1.274 * Real.cosh m * -Real.cos k = y.ofLp 2;  a : 1.274 * Real.sinh m * Real.sin k = ‖w‖
  have sp : 0<Real.sin k := pos_of_mul_pos_right (w0.trans_eq a.symm) (by positivity)
  refine ⟨v3 w.arg m k, ?_, ?_⟩
  --> ⊢ v3 w.arg m k ∈ Dom
  · simp only [Dom, Set.mem_setOf_eq, v30, v31, v32]
    --> ⊢ w.arg ∈ Set.Ioc (-π) π ∧ 0 < m ∧ k ∈ Set.Ioo 0 π
    refine ⟨w.arg_mem_Ioc, m0.lt_of_ne ?_, ?_, k2.lt_of_ne ?_⟩
    --> ⊢ 0 ≠ m
    · rintro rfl; simp at a; /-> m0 : 0 ≤ 0;  b : 1.274 * Real.cosh 0 * -Real.cos k = y.ofLp 2;  a : 0 = ‖w‖  ⊢ False -/ linarith
    --> ⊢ 0 < k
    · contrapose! sp; /-> sp : k ≤ 0  ⊢ Real.sin k ≤ 0 -/ exact Real.sin_nonpos_of_nonpos_of_neg_pi_le sp k1.le
    --> ⊢ k ≠ π
    · rintro rfl; /-> b : 1.274 * Real.cosh m * -Real.cos π = y.ofLp 2;  a : 1.274 * Real.sinh m * Real.sin π = ‖w‖;  k1 : -π < π;  k2 : π ≤ π;  s : Real.sin π = Real.sin n;  c : Real.cos π = Real.cos n;  sp : 0 < Real.sin π  ⊢ False -/ simp at sp
  --> ⊢ PS (v3 w.arg m k) = y
  · simp only [PS, v30, v31, v32, a, b]; /-> ⊢ !₂[‖w‖ * Real.cos w.arg, ‖w‖ * Real.sin w.arg, y.ofLp 2] = y -/ exact ext3 w.norm_mul_cos_arg w.norm_mul_sin_arg rfl
def jj (m n : ℝ) : ℝ := Real.cosh m^2-(-Real.cos n)^2
lemma jj_eq (m n) : jj m n = Real.sinh m^2+Real.sin n^2 := by rw [jj, Real.sinh_sq, Real.sin_sq]; /-> ⊢ Real.cosh m ^ 2 - (-Real.cos n) ^ 2 = Real.cosh m ^ 2 - 1 + (1 - Real.cos n ^ 2) -/ ring
@[fun_prop] lemma jj_c : Continuous fun p : ℝ × ℝ => jj p.1 p.2 := by unfold jj; /-> ⊢ Continuous fun p => Real.cosh p.1 ^ 2 - (-Real.cos p.2) ^ 2 -/ fun_prop
lemma PS_int {F : Space → ℝ} (h : Integrable F) :
    let μ := (volume.restrict (Set.Ioc (-π) π)).prod ((volume.restrict (Set.Ioi 0)).prod (volume.restrict (Set.Ioo 0 π)))
    let H := fun p : ℝ × ℝ × ℝ => Real.sinh p.2.1*(Real.sin p.2.2*(1.274^3*jj p.2.1 p.2.2*F (PS (v3 p.1 p.2.1 p.2.2))))
    Integrable H μ ∧ ∫ p, H p ∂μ = ∫ y, F y := by
  intro μ H
  --> μ : Measure (ℝ × ℝ × ℝ);  H : ℝ × ℝ × ℝ → ℝ
  --> ⊢ Integrable H μ ∧ ∫ (p : ℝ × ℝ × ℝ), H p ∂μ = ∫ (y : Space), F y
  let e : Space ≃ᵐ ℝ × ℝ × ℝ := ((MeasurableEquiv.toLp 2 (Fin 3 → ℝ)).symm.trans (MeasurableEquiv.piFinSuccAbove (fun _ => ℝ) 0)).trans ((MeasurableEquiv.refl ℝ).prodCongr MeasurableEquiv.finTwoArrow)
  have m : MeasurePreserving e := ((MeasurePreserving.id volume).prod (volume_preserving_finTwoArrow ℝ)).comp ((volume_preserving_piFinSuccAbove (fun _ : Fin 3 => ℝ) 0).comp (EuclideanSpace.volume_preserving_symm_measurableEquiv_toLp _))
  have ms : MeasurableSet (Set.Ioc (-π) π ×ˢ Set.Ioi (0:ℝ) ×ˢ Set.Ioo 0 π) := measurableSet_Ioc.prod (measurableSet_Ioi.prod measurableSet_Ioo)
  have md : MeasurableSet Dom := e.measurable ms
  have m' : MeasurePreserving e (volume.restrict Dom) μ := by simp only [μ, Measure.prod_restrict]; /-> ⊢ MeasurePreserving (⇑e) (volume.restrict Dom) ((volume.prod (volume.prod volume)).restrict (Set.Ioc (-π) π ×ˢ Set.Ioi 0 ×ˢ Set.Ioo 0 π)) -/ exact m.restrict_preimage ms
  have d q (_ : q ∈ Dom) := (PS_d q).hasFDerivAt.hasFDerivWithinAt (s := Dom)
  --> d : ∀ q ∈ Dom, HasFDerivWithinAt PS (fderiv ℝ PS q) Dom q
  have eq : Set.EqOn (fun q => |(fderiv ℝ PS q).det| • F (PS q)) (fun q => H (e q)) Dom := fun q p => by
    --> q : Space;  p : q ∈ Dom  ⊢ (fun q => |(fderiv ℝ PS q).det| • F (PS q)) q = (fun q => H (e q)) q
    have : (fderiv ℝ PS q).det = -(1.274^3*Real.sinh (q 1)*Real.sin (q 2)*jj (q 1) (q 2)) := by
      rw [ContinuousLinearMap.det, ← LinearMap.det_toMatrix (EuclideanSpace.basisFun (Fin 3) ℝ).toBasis, Matrix.det_fin_three]
      simp [LinearMap.toMatrix_apply, PS_f, jj]
      have a := Real.sin_sq (q 0); have b := Real.sin_sq (q 2); have c := Real.sinh_sq (q 1)
      --> a : Real.sin (q.ofLp 0) ^ 2 = 1 - Real.cos (q.ofLp 0) ^ 2
      --> b : Real.sin (q.ofLp 2) ^ 2 = 1 - Real.cos (q.ofLp 2) ^ 2
      --> c : Real.sinh (q.ofLp 1) ^ 2 = Real.cosh (q.ofLp 1) ^ 2 - 1  ⊢ (long)
      clear * - a b c; grobner
    have a := Real.sin_pos_of_mem_Ioo p.2.2; have b := p.2.1
    --> a : 0 < Real.sin (q.ofLp 2);  b : 0 < q.ofLp 1
    beta_reduce; rw [this, abs_neg, abs_of_nonneg (by rw [jj_eq]; positivity), show e q = (q 0,q 1,q 2) from rfl]
    --> ⊢ (1.274 ^ 3 * Real.sinh (q.ofLp 1) * Real.sin (q.ofLp 2) * jj (q.ofLp 1) (q.ofLp 2)) • F (PS q) = H (q.ofLp 0, q.ofLp 1, q.ofLp 2)
    simp only [H, show v3 (q 0) (q 1) (q 2) = q by apply ext3 <;> simp, smul_eq_mul]; /-> ⊢ … * jj (q.ofLp 1) (q.ofLp 2) * F (PS q) = Real.sinh (q.ofLp 1) * (Real.sin (q.ofLp 2) * (1.274 ^ 3 * jj (q.ofLp 1) (q.ofLp 2) * F (PS q))) -/ ring
  constructor
  --> ⊢ Integrable H μ
  · rw [← m'.integrable_comp_emb e.measurableEmbedding]
    --> ⊢ Integrable (H ∘ ⇑e) (volume.restrict Dom)
    exact ((integrableOn_image_iff_integrableOn_abs_det_fderiv_smul volume md d PS_inj F).1 h.integrableOn).congr_fun eq md
  --> ⊢ ∫ (p : ℝ × ℝ × ℝ), H p ∂μ = ∫ (y : Space), F y
  rw [← m'.integral_comp', ← setIntegral_congr_fun md eq, ← integral_image_eq_integral_abs_det_fderiv_smul volume md d PS_inj, Measure.restrict_eq_self_of_ae_mem]
  --> ⊢ ∀ᵐ (x : Space), x ∈ PS '' Dom
  exact (m.quasiMeasurePreserving.ae (Measure.quasiMeasurePreserving_fst.ae (Measure.ae_ne volume 0))).mono PS_surj
lemma Ax.step (A : Ax) {H : ℝ → ℝ} {G : ℕ → ℝ → ℝ} (c : ∀ i, Continuous (G i)) {S : Set ℝ} (I : IntegrableOn H S)
    (sub : ∀ i<A.n, Set.Ioo (A.t i) (A.t (i+1)) ⊆ S)
    (h : ∀ᵐ x ∂volume.restrict S, A.t 0<x ∧ (A.t A.n<x → 0≤H x) ∧ ∀ i<A.n, x ∈ Set.Ioc (A.t i) (A.t (i+1)) → A.w x*G i x ≤ H x) :
    ∑ i ∈ range A.n, A.h i*av A i (G i) ≤ ∫ x in S, H x := by
  have k n (p : n≤A.n) : ∑ i ∈ range n, A.h i*av A i (G i)+∫ x in Set.Ioi (A.t n), H x ∂volume.restrict S ≤ ∫ x in S, H x := by
    induction n with
    --> p : 0 ≤ A.n
    --> ⊢ ∑ i ∈ range 0, A.h i * av A i (G i) + ∫ (x : ℝ) in Set.Ioi (A.t 0), H x ∂volume.restrict S ≤ ∫ (x : ℝ) in S, H x
    | zero => rw [Measure.restrict_eq_self_of_ae_mem (s := Set.Ioi _) (h.mono fun _ h => h.1)]; /-> ⊢ ∑ i ∈ range 0, A.h i * av A i (G i) + ∫ (x : ℝ) in S, H x ≤ ∫ (x : ℝ) in S, H x -/ simp
    | succ n ih =>
      --> ih : n ≤ A.n → ∑ i ∈ range n, A.h i * av A i (G i) + ∫ (x : ℝ) in Set.Ioi (A.t n), H x ∂volume.restrict S ≤ ∫ (x : ℝ) in S, H x
      --> p : n + 1 ≤ A.n
      --> ⊢ ∑ i ∈ range (n + 1), A.h i * av A i (G i) + ∫ (x : ℝ) in Set.Ioi (A.t (n + 1)), H x ∂volume.restrict S ≤ ∫ (x : ℝ) in S, H x
      have a := ih (by omega)
      --> a : ∑ i ∈ range n, A.h i * av A i (G i) + ∫ (x : ℝ) in Set.Ioi (A.t n), H x ∂volume.restrict S ≤ ∫ (x : ℝ) in S, H x
      rw [← Set.Ioc_union_Ioi_eq_Ioi (A.tl n p), setIntegral_union Set.Ioc_disjoint_Ioi_same measurableSet_Ioi (Integrable.integrableOn I) (Integrable.integrableOn I)] at a
      --> a : ∑ i ∈ range n, A.h i * av A i (G i) + (∫ (x : ℝ) in Set.Ioc (A.t n) (A.t (n + 1)), H x ∂volume.restrict S + ∫ (x : ℝ) in Set.Ioi (A.t (n + 1)), H x ∂volume.restrict S) ≤ ∫ (x : ℝ) in S, H x
      have : ∫ x in Set.Ioc (A.t n) (A.t (n+1)), A.w x*G n x ∂volume.restrict S ≤ _ := setIntegral_mono_on_ae (Continuous.integrableOn_Ioc (by fun_prop)) (Integrable.integrableOn I) measurableSet_Ioc (h.mono fun _ h => h.2.2 n p)
      --> this : ∫ (x : ℝ) in Set.Ioc (A.t n) (A.t (n + 1)), A.w x * G n x ∂volume.restrict S ≤ ∫ (x : ℝ) in Set.Ioc (A.t n) (A.t (n + 1)), H x ∂volume.restrict S
      rw [integral_Ioc_eq_integral_Ioo, Measure.restrict_restrict_of_subset (sub n p), ← integral_Ioc_eq_integral_Ioo, ← intervalIntegral.integral_of_le (A.tl n p)] at this
      --> this : ∫ (x : ℝ) in A.t n..A.t (n + 1), A.w x * G n x ≤ …
      rw [sum_range_succ, av, mul_div_cancel₀ _ (A.h0 p).ne']; /-> ⊢ (∑ x ∈ range n, A.h x * av A x (G x) + ∫ (x : ℝ) in A.t n..A.t (n + 1), A.w x * G n x) + … ≤ ∫ (x : ℝ) in S, H x -/ linarith
  have := setIntegral_nonneg_ae (s := Set.Ioi (A.t A.n)) measurableSet_Ioi (h.mono fun _ h => h.2.1)
  --> this : 0 ≤ ∫ (x : ℝ) in Set.Ioi (A.t A.n), H x ∂volume.restrict S
  linarith [k _ le_rfl]
lemma gmono {g : ℕ → ℝ} {n} (h : ∀ i<n, g i<g (i+1)) {i j} (a : i≤j) (b : j≤n) : g i≤g j := …  -- left out, as it's much like another proof
lemma findc (g : ℕ → ℝ) {m n} (h : m<n) {x} (a : g m≤x) (b : x≤g n) : ∃ i, m≤ i ∧ i<n ∧ g i≤x ∧ x≤g (i+1) := by
  induction n, h using Nat.le_induction with
  --> b : x ≤ g m.succ  ⊢ ∃ i, m ≤ i ∧ i < m.succ ∧ g i ≤ x ∧ x ≤ g (i + 1)
  | base => exact ⟨m,le_rfl,by omega,a,b⟩
  | succ n h ih =>
    --> h : m.succ ≤ n;  ih : x ≤ g n → ∃ i, m ≤ i ∧ i < n ∧ g i ≤ x ∧ x ≤ g (i + 1);  b : x ≤ g (n + 1)
    --> ⊢ ∃ i, m ≤ i ∧ i < n + 1 ∧ g i ≤ x ∧ x ≤ g (i + 1)
    rcases le_total x (g n) with p | p
    --> p : x ≤ g n
    · obtain ⟨i,u,v,w⟩ := ih p; /-> i : ℕ;  u : m ≤ i;  v : i < n;  w : g i ≤ x ∧ x ≤ g (i + 1) -/ exact ⟨i,u,by omega,w⟩
    --> p : g n ≤ x
    · exact ⟨n,by omega,by omega,p,b⟩
structure Gr : Prop where
  x0 : xi 0 = 1
  y0 : et 0 = -1
  y1 : et 1312 = 1
  x1 : 1000 ≤ xi 736
  x : ∀ i<736, xi i<xi (i+1)
  y : ∀ i<1312, et i<et (i+1)
lemma Gr.xb (g : Gr) {i} (h : i≤736) : 1≤xi i := g.x0 ▸ gmono g.x (Nat.zero_le _) h
lemma Gr.yb (g : Gr) {i} (h : i≤1312) : -1≤et i ∧ et i≤1 := ⟨g.y0 ▸ gmono g.y (Nat.zero_le _) h, g.y1 ▸ gmono g.y h le_rfl⟩
def Gr.A (g : Gr) : Ax where
  w := Real.sinh
  ξ := Real.cosh
  t i := Real.arcosh (xi i)
  g := xi
  n := 640
  c := by fun_prop
  d := Real.hasDerivAt_cosh
  tl i p := (Real.arcosh_le_arcosh (one_pos.trans_le (g.xb (by omega))) (one_pos.trans_le (g.xb (by omega)))).2 (g.x i (by omega)).le
  gl i p := g.x i (by omega)
  w0 i p x m := Real.sinh_nonneg_iff.2 ((Real.arcosh_nonneg (g.xb (by omega))).trans m.1)
  e i p := Real.cosh_arcosh (g.xb (by omega))
def Gr.B (g : Gr) : Ax where
  w := Real.sin
  ξ x := -Real.cos x
  t i := Real.arccos (-et i)
  g := et
  n := 1312
  c := by fun_prop
  d x := (Real.hasDerivAt_cos x).fun_neg.congr_deriv (neg_neg _)
  tl i p := Real.arccos_le_arccos (by linarith [g.y i p])
  gl := g.y
  w0 i p x m := Real.sin_nonneg_of_nonneg_of_le_pi ((Real.arccos_nonneg _).trans m.1) (m.2.trans (Real.arccos_le_pi _))
  e i p := by have := g.yb p; /-> this : -1 ≤ et i ∧ et i ≤ 1  ⊢ -Real.cos (Real.arccos (-et i)) = et i -/ rw [Real.cos_arccos, neg_neg] <;> linarith
lemma Gr.t0 (g : Gr) {i} (p : i≤640) : 0≤g.A.t i := Real.arcosh_nonneg (g.xb (by omega))
lemma Ax.mem (A : Ax) {i x} (p : i<A.n) (m : x ∈ Set.Icc (A.t i) (A.t (i+1))) : A.g i≤A.ξ x ∧ A.ξ x≤A.g (i+1) := by
  have a := intervalIntegral.integral_nonneg (μ := volume) m.1 fun y q => A.w0 i p y ⟨q.1,q.2.trans m.2⟩
  --> a : 0 ≤ ∫ (u : ℝ) in A.t i..x, A.w u
  have b := intervalIntegral.integral_nonneg (μ := volume) m.2 fun y q => A.w0 i p y ⟨m.1.trans q.1,q.2⟩
  --> b : 0 ≤ ∫ (u : ℝ) in x..A.t (i + 1), A.w u
  simp only [A.iw, A.e (i+1) p, A.e _ p.le, sub_nonneg] at a b; /-> a : A.g i ≤ A.ξ x;  b : A.ξ x ≤ A.g (i + 1) -/ exact ⟨a,b⟩
structure In (i j : ℕ) (X Y : ℝ) : Prop where
  p : i<736
  q : j<1312
  x : xi i≤X ∧ X≤xi (i+1)
  y : et j≤Y ∧ Y≤et (j+1)
lemma Gr.In (g : Gr) {i j m n} (p : i<640) (q : j<1312) (a : m ∈ Set.Icc (g.A.t i) (g.A.t (i+1))) (b : n ∈ Set.Icc (g.B.t j) (g.B.t (j+1))) : In i j (Real.cosh m) (-Real.cos n) :=
  ⟨by omega, q, g.A.mem p a, g.B.mem q b⟩
lemma In.sq {i j X Y} (h : In i j X Y) (g : Gr) : xi i^2≤X^2 ∧ X^2≤xi (i+1)^2 ∧ e2l j≤Y^2 ∧ Y^2≤e2h j := by
  obtain ⟨p,q,⟨a,b⟩,c,d⟩ := h; have := g.xb p.le
  --> p : i < 736;  q : j < 1312;  a : xi i ≤ X;  b : X ≤ xi (i + 1);  c : et j ≤ Y;  d : Y ≤ et (j + 1)
  --> this : 1 ≤ xi i
  refine ⟨by nlinarith, by nlinarith, ?_, ?_⟩
  --> ⊢ e2l j ≤ Y ^ 2
  · rw [← sq_abs Y]; /-> ⊢ e2l j ≤ |Y| ^ 2 -/ exact pow_le_pow_left₀ (le_max_left _ _) (max_le (abs_nonneg _) (max_le (c.trans (le_abs_self _)) (by linarith [neg_le_abs Y]))) 2
  --> ⊢ Y ^ 2 ≤ e2h j
  · rcases le_total 0 Y with u | u
    --> u : 0 ≤ Y
    · exact le_max_of_le_right (by nlinarith)
    --> u : Y ≤ 0
    · exact le_max_of_le_left (by nlinarith)
lemma In.J {i j X Y} (h : In i j X Y) (g : Gr) : jl i j≤X^2-Y^2 ∧ X^2-Y^2≤jh i j := by
  obtain ⟨a,b,c,d⟩ := h.sq g; unfold jl jh; /-> a : xi i ^ 2 ≤ X ^ 2;  b : X ^ 2 ≤ xi (i + 1) ^ 2;  c : e2l j ≤ Y ^ 2;  d : Y ^ 2 ≤ e2h j  ⊢ xi i ^ 2 - e2h j ≤ X ^ 2 - Y ^ 2 ∧ X ^ 2 - Y ^ 2 ≤ xi (i + 1) ^ 2 - e2l j -/ constructor <;> linarith
lemma cellint (g : Gr) {F : Space → ℝ} (h : Integrable F) (G : ℕ → ℕ → ℝ → ℝ → ℝ → ℝ) (c : ∀ i j, Continuous fun p : ℝ × ℝ × ℝ => G i j p.1 p.2.1 p.2.2)
    (o : ∀ y X Y, At y X Y → xi 640≤X → 0≤F y)
    (l : ∀ i<640, ∀ j t m n, In i j (Real.cosh m) (-Real.cos n) → At (PS (v3 t m n)) (Real.cosh m) (-Real.cos n) → G i j t m n ≤ 1.274^3*jj m n*F (PS (v3 t m n))) :
    ∫ t in -π..π, ∑ i ∈ range g.A.n, ∑ j ∈ range g.B.n, g.A.h i*g.B.h j*av2 g.A g.B (G i j t) i j ≤ ∫ y, F y := by
  obtain ⟨I,e⟩ := PS_int h
  --> I : Integrable (fun p => Real.sinh p.2.1 * (Real.sin p.2.2 * (1.274 ^ 3 * jj p.2.1 p.2.2 * F (PS (v3 p.1 p.2.1 p.2.2))))) ((volume.restrict (Set.Ioc (-π) π)).prod ((volume.restrict (Set.Ioi 0)).prod (volume.restrict (Set.Ioo 0 π))))
  --> e : ∫ (p : ℝ × ℝ × ℝ), (fun p => Real.sinh p.2.1 * (Real.sin p.2.2 * (1.274 ^ 3 * jj p.2.1 p.2.2 * F (PS (v3 p.1 p.2.1 p.2.2))))) p ∂(volume.restrict (Set.Ioc (-π) π)).prod ((volume.restrict (Set.Ioi 0)).prod (volume.restrict (Set.Ioo 0 π))) = ∫ (y : Space), F y
  rw [← e, integral_prod _ I, intervalIntegral.integral_of_le (by linarith [Real.pi_pos])]
  --> ⊢ ∫ (x : ℝ) in Set.Ioc (-π) π, ∑ i ∈ range g.A.n, ∑ j ∈ range g.B.n, g.A.h i * g.B.h j * av2 g.A g.B (G i j x) i j ∂volume ≤ ∫ (x : ℝ) in Set.Ioc (-π) π, ∫ (y : ℝ × ℝ), Real.sinh (x, y).2.1 * (Real.sin (x, y).2.2 * (1.274 ^ 3 * jj (x, y).2.1 (x, y).2.2 * F (PS (v3 (x, y).1 (x, y).2.1 (x, y).2.2)))) ∂(volume.restrict (Set.Ioi 0)).prod (volume.restrict (Set.Ioo 0 π))
  refine integral_mono_ae (Continuous.integrableOn_Ioc (by unfold av2; fun_prop)) I.integral_prod_left ?_
  --> ⊢ (fun x => …) ≤ᵐ[volume.restrict (Set.Ioc (-π) π)] fun x => …
  filter_upwards [I.prod_right_ae] with t J
  --> t : ℝ
  --> J : Integrable (fun y => Real.sinh y.1 * (Real.sin y.2 * (1.274 ^ 3 * jj y.1 y.2 * F (PS (v3 t y.1 y.2))))) ((volume.restrict (Set.Ioi 0)).prod (volume.restrict (Set.Ioo 0 π)))
  --> ⊢ ∑ i ∈ range g.A.n, ∑ j ∈ range g.B.n, g.A.h i * g.B.h j * av2 g.A g.B (G i j t) i j ≤ ∫ (y : ℝ × ℝ), Real.sinh y.1 * (Real.sin y.2 * (1.274 ^ 3 * jj y.1 y.2 * F (PS (v3 t y.1 y.2)))) ∂…
  rw [integral_prod _ J]
  --> ⊢ … ≤ ∫ (x : ℝ) in Set.Ioi 0, ∫ (y : ℝ) in Set.Ioo 0 π, Real.sinh (x, y).1 * (Real.sin (x, y).2 * (1.274 ^ 3 * jj (x, y).1 (x, y).2 * F (PS (v3 t (x, y).1 (x, y).2))))
  refine le_trans (le_of_eq ?_) (g.A.step (G := fun i m => ∑ j ∈ range g.B.n, g.B.h j*av g.B j (G i j t m)) (fun _ => by fun_prop) J.integral_prod_left (fun i p x m => (g.t0 p.le).trans_lt m.1) ?_)
  --> ⊢ … = ∑ i ∈ range g.A.n, g.A.h i * av g.A i fun m => ∑ j ∈ range g.B.n, g.B.h j * av g.B j (G i j t m)
  · refine sum_congr rfl fun i _ => ?_; rw [av_sum _ _ _ fun _ => by fun_prop]; /-> i : ℕ;  x✝ : i ∈ range g.A.n  ⊢ … = g.A.h i * ∑ k ∈ range g.B.n, av g.A i fun m => g.B.h k * av g.B k (G i k t m) -/ simp only [av_mul, mul_sum, av2, mul_assoc]
  --> ⊢ ∀ᵐ (x : ℝ) ∂volume.restrict (Set.Ioi 0), g.A.t 0 < x ∧ (g.A.t g.A.n < x → 0 ≤ …) ∧ ∀ i < g.A.n, x ∈ Set.Ioc (g.A.t i) (g.A.t (i + 1)) → g.A.w x * ∑ j ∈ range g.B.n, g.B.h j * av g.B j (G i j t x) ≤ ∫ (y : ℝ) in Set.Ioo 0 π, Real.sinh (x, y).1 * (Real.sin (x, y).2 * (1.274 ^ 3 * jj (x, y).1 (x, y).2 * F (PS (v3 t (x, y).1 (x, y).2))))
  filter_upwards [J.prod_right_ae, ae_restrict_mem measurableSet_Ioi] with m K (m0 : 0< m)
  --> m : ℝ
  --> K : Integrable (fun y => Real.sinh m * (Real.sin y * (1.274 ^ 3 * jj m y * F (PS (v3 t m y))))) (volume.restrict (Set.Ioo 0 π))
  --> m0 : 0 < m
  --> ⊢ g.A.t 0 < m ∧ (g.A.t g.A.n < m → 0 ≤ ∫ (y : ℝ) in Set.Ioo 0 π, Real.sinh m * (Real.sin y * (1.274 ^ 3 * jj m y * F (PS (v3 t m y))))) ∧ ∀ i < g.A.n, m ∈ Set.Ioc (g.A.t i) (g.A.t (i + 1)) → g.A.w m * ∑ j ∈ range g.B.n, g.B.h j * av g.B j (G i j t m) ≤ ∫ (y : ℝ) in Set.Ioo 0 π, Real.sinh m * (Real.sin y * (1.274 ^ 3 * jj m y * F (PS (v3 t m y))))
  have a n (p : n ∈ Set.Ioo 0 π) : At (PS (v3 t m n)) (Real.cosh m) (-Real.cos n) := by simpa using PS_at (q := v3 t m n) (by simpa) (by simpa using p)
  refine ⟨by simpa [Gr.A, g.x0, Real.arcosh], fun p => setIntegral_nonneg measurableSet_Ioo fun n q => ?_, fun i p mi => ?_⟩
  --> p : g.A.t g.A.n < m;  n : ℝ;  q : n ∈ Set.Ioo 0 π
  --> ⊢ 0 ≤ Real.sinh m * (Real.sin n * (1.274 ^ 3 * jj m n * F (PS (v3 t m n))))
  · have := o _ _ _ (a n q) ((g.A.e 640 le_rfl).ge.trans (Real.cosh_strictMonoOn (g.t0 le_rfl) m0.le p).le)
    --> this : 0 ≤ F (PS (v3 t m n))
    have := Real.sin_pos_of_mem_Ioo q; simp only [jj_eq]; /-> this : 0 < Real.sin n  ⊢ 0 ≤ Real.sinh m * (Real.sin n * (1.274 ^ 3 * (Real.sinh m ^ 2 + Real.sin n ^ 2) * F (PS (v3 t m n)))) -/ positivity
  --> i : ℕ;  p : i < g.A.n;  mi : m ∈ Set.Ioc (g.A.t i) (g.A.t (i + 1))
  refine le_trans (le_of_eq ?_) (g.B.step (G := fun j n => g.A.w m*G i j t m n) (fun _ => by fun_prop) K (fun j _ n q => ⟨(Real.arccos_nonneg _).trans_lt q.1, q.2.trans_le (Real.arccos_le_pi _)⟩) ?_)
  --> ⊢ … = ∑ i_1 ∈ range g.B.n, g.B.h i_1 * av g.B i_1 fun n => g.A.w m * G i i_1 t m n
  · simp only [av_mul, mul_sum, mul_left_comm]
  --> ⊢ ∀ᵐ (x : ℝ) ∂volume.restrict (Set.Ioo 0 π), g.B.t 0 < x ∧ (g.B.t g.B.n < x → 0 ≤ Real.sinh m * (Real.sin x * (1.274 ^ 3 * jj m x * F (PS (v3 t m x))))) ∧ ∀ i_1 < g.B.n, x ∈ Set.Ioc (g.B.t i_1) (g.B.t (i_1 + 1)) → g.B.w x * (g.A.w m * G i i_1 t m x) ≤ Real.sinh m * (Real.sin x * (1.274 ^ 3 * jj m x * F (PS (v3 t m x))))
  filter_upwards [ae_restrict_mem measurableSet_Ioo] with n q
  --> n : ℝ;  q : n ∈ Set.Ioo 0 π
  --> ⊢ g.B.t 0 < n ∧ (g.B.t g.B.n < n → 0 ≤ Real.sinh m * (Real.sin n * (1.274 ^ 3 * jj m n * F (PS (v3 t m n))))) ∧ ∀ i_1 < g.B.n, n ∈ … → g.B.w n * (g.A.w m * G i i_1 t m n) ≤ Real.sinh m * (Real.sin n * (1.274 ^ 3 * jj m n * F (PS (v3 t m n))))
  refine ⟨by simpa [Gr.B, g.y0] using q.1, fun u => absurd u (by simpa [Gr.B, g.y1] using q.2.le), fun j r nj => ?_⟩
  --> j : ℕ;  r : j < g.B.n;  nj : n ∈ Set.Ioc (g.B.t j) (g.B.t (j + 1))
  --> ⊢ g.B.w n * (g.A.w m * G i j t m n) ≤ Real.sinh m * (Real.sin n * (1.274 ^ 3 * jj m n * F (PS (v3 t m n))))
  rw [mul_left_comm]
  --> ⊢ g.A.w m * (g.B.w n * G i j t m n) ≤ Real.sinh m * (Real.sin n * (1.274 ^ 3 * jj m n * F (PS (v3 t m n))))
  exact mul_le_mul_of_nonneg_left (mul_le_mul_of_nonneg_left (l i p j t m n (g.In p r ⟨mi.1.le,mi.2⟩ ⟨nj.1.le,nj.2⟩) (a n q)) (Real.sin_pos_of_mem_Ioo q).le) (Real.sinh_nonneg_iff.2 m0.le)
lemma av_le {A : Ax} {i} (p : i<A.n) {f : ℝ → ℝ} (c : Continuous f) (K C : ℝ) (h : ∀ x ∈ Set.Icc (A.t i) (A.t (i+1)), A.w x*(f x-K) ≤ C) : av A i f ≤ K+(A.t (i+1)-A.t i)*C/A.h i := by
  have : av A i (fun x => f x-K) ≤ _ := div_le_div_of_nonneg_right (intervalIntegral.integral_mono_on (A.tl i p) ii ii h) (A.h0 p).le
  --> this : (av A i fun x => f x - K) ≤ (∫ (u : ℝ) in A.t i..A.t (i + 1), C) / A.h i
  rw [av_sub _ _ c continuous_const, av_const p, intervalIntegral.integral_const, smul_eq_mul] at this; /-> this : av A i f - K ≤ (A.t (i + 1) - A.t i) * C / A.h i -/ linarith
lemma cellnorm (g : Gr) {i j} (p : i<g.A.n) (q : j<g.B.n) {f : ℝ → ℝ → ℝ} (c : Continuous fun p : ℝ × ℝ => f p.1 p.2) (s : ℝ) :
    av2 g.A g.B (fun m n => 2*s*f m n-jj m n*f m n^2) i j ≤ s^2*om i j/(g.A.h i*g.B.h j) := by
  have ha := g.A.h0 p; have hb := g.B.h0 q
  --> ha : 0 < g.A.h i;  hb : 0 < g.B.h j
  unfold om av2; split_ifs with h
  --> h : 0 < jl i j
  --> ⊢ (av g.A i fun x => av g.B j fun y => … x y) ≤ s ^ 2 * (ar i j / jl i j) / (g.A.h i * g.B.h j)
  · have := av_le (f := fun m => av g.B j fun n => 2*s*f m n-jj m n*f m n^2) p (by fun_prop) (s^2/jl i j) 0 fun m a => mul_nonpos_of_nonneg_of_nonpos (g.A.w0 i p m a) (sub_nonpos.2 <|
      (av_le q (by fun_prop) (s^2/jl i j) 0 fun n b => mul_nonpos_of_nonneg_of_nonpos (g.B.w0 j q n b) (by
        --> m : ℝ;  a : m ∈ Set.Icc (g.A.t i) (g.A.t (i + 1));  n : ℝ;  b : n ∈ Set.Icc (g.B.t j) (g.B.t (j + 1))
        --> ⊢ 2 * s * f m n - jj m n * f m n ^ 2 - s ^ 2 / jl i j ≤ 0
        have : _ ≤ jj m n := ((g.In p q a b).J g).1
        --> this : jl i j ≤ jj m n
        rw [sub_nonpos, le_div_iff₀ h]; linear_combination jl i j*f m n^2*this+sq_nonneg (s-jl i j*f m n))).trans (by simp))
    --> this : (av g.A i fun m => av g.B j fun n => 2 * s * f m n - jj m n * f m n ^ 2) ≤ s ^ 2 / jl i j + (g.A.t (i + 1) - g.A.t i) * 0 / g.A.h i
    refine this.trans_eq ?_; rw [show ar i j = g.A.h i*g.B.h j from rfl]; field_simp; /-> ⊢ s ^ 2 * g.A.h i + jl i j * (g.A.t (i + 1) - g.A.t i) * 0 = s ^ 2 * g.A.h i -/ ring
  --> h : ¬0 < jl i j
  --> ⊢ (av g.A i fun x => av g.B j fun y => … x y) ≤ s ^ 2 * (π * √(xi (i + 1) ^ 2 - 1) / 2) / (g.A.h i * g.B.h j)
  have t1 : g.B.t (j+1)-g.B.t j ≤ π := (sub_le_self _ (Real.arccos_nonneg _)).trans (Real.arccos_le_pi _)
  have t2 : g.A.t (i+1)-g.A.t i ≤ √(xi (i+1)^2-1) := (sub_le_self _ (g.t0 p.le)).trans ((Real.self_le_sinh_iff.2 (g.t0 p)).trans_eq (Real.sinh_arcosh (g.xb (by change i<640 at p; /-> ⊢ i.succ ≤ 736 -/ omega))))
  refine (av_le p (by fun_prop) 0 (π*(s^2/2)/g.B.h j) fun m a => ?_).trans ?_
  --> m : ℝ;  a : m ∈ Set.Icc (g.A.t i) (g.A.t (i + 1))
  --> ⊢ g.A.w m * ((av g.B j fun y => … m y) - 0) ≤ π * (s ^ 2 / 2) / g.B.h j
  · rw [sub_zero, ← av_mul]
    --> ⊢ (av g.B j fun x => g.A.w m * (fun m n => 2 * s * f m n - jj m n * f m n ^ 2) m x) ≤ π * (s ^ 2 / 2) / g.B.h j
    refine (av_le q (by fun_prop) 0 (s^2/2) fun n b => ?_).trans (by rw [zero_add]; /-> ⊢ (g.B.t (j + 1) - g.B.t j) * (s ^ 2 / 2) / g.B.h j ≤ π * (s ^ 2 / 2) / g.B.h j -/ gcongr)
    --> n : ℝ;  b : n ∈ Set.Icc (g.B.t j) (g.B.t (j + 1))
    --> ⊢ g.B.w n * (g.A.w m * (fun m n => 2 * s * f m n - jj m n * f m n ^ 2) m n - 0) ≤ s ^ 2 / 2
    have u := g.A.w0 i p m a; have v := g.B.w0 j q n b
    --> u : 0 ≤ g.A.w m;  v : 0 ≤ g.B.w n
    beta_reduce; rw [show jj m n = g.A.w m^2+g.B.w n^2 from jj_eq m n]
    --> ⊢ g.B.w n * (g.A.w m * (2 * s * f m n - (g.A.w m ^ 2 + g.B.w n ^ 2) * f m n ^ 2) - 0) ≤ s ^ 2 / 2
    linarith [sq_nonneg (s-2*g.A.w m*g.B.w n*f m n), mul_nonneg (mul_nonneg u v) (sq_nonneg ((g.A.w m-g.B.w n)*f m n))]
  --> ⊢ 0 + (g.A.t (i + 1) - g.A.t i) * (π * (s ^ 2 / 2) / g.B.h j) / g.A.h i ≤ …
  · simp only [← div_div]; /-> ⊢ … ≤ … / g.A.h i / g.B.h j -/ linear_combination π*(s^2/2)/g.B.h j/g.A.h i*t2
def avs (g : Gr) (φ : Space → ℝ) (t : ℝ) : ℕ → ℕ → ℝ := av2 g.A g.B fun m n => φ (v3 t m n)
lemma avs_c (g) {φ} (c : Continuous φ) (i j) : Continuous fun t => avs g φ t i j := by unfold avs av2; /-> ⊢ Continuous fun t => av g.A i fun x => av g.B j fun y => (fun m n => φ (v3 t m n)) x y -/ fun_prop
def nrm (γ V : ℕ → ℕ → ℝ) : ℝ := ∑ i ∈ range 640, ∑ j ∈ range 1312, (ar i j^2/(om i j*γ i j))⁻¹*V i j^2
lemma funcPB (g : Gr) {w : Space → ℝ} (cw : Continuous w) {γ : ℕ → ℕ → ℝ} (γ0 : ∀ i<640, ∀ j<1312, 0<γ i j)
    (hγ : ∀ i j y X Y, In i j X Y → At y X Y → w y^2≤γ i j) (V) (e : ℝ → ℝ) (ce : Continuous e) :
    PB (fun φ => Lf g.A g.B V (fx e (avs g fun q => w (PS q)*φ (PS q)))^2) ((∫ t in -π..π, e t^2)*(nrm γ V/1.274^3)) := by
  have ca {φ : Space → ℝ} (h : Test φ) := avs_c g (φ := fun q => w (PS q)*φ (PS q)) (by have := h.c; /-> φ : Space → ℝ;  h : Test φ;  this : Continuous φ  ⊢ Continuous fun q => w (PS q) * φ (PS q) -/ fun_prop)
  --> ca : ∀ {φ : Space → ℝ}, Test φ → ∀ (i j : ℕ), Continuous fun t => avs g (fun q => w (PS q) * φ (PS q)) t i j
  have key φ (h : Test φ) : 2*Lf g.A g.B V (fx e (avs g fun q => w (PS q)*φ (PS q)))-∫ y, φ y^2 ≤ (∫ t in -π..π, e t^2)*(nrm γ V/1.274^3) := by
    have hc := h.c; have cc := ca h
    --> hc : Continuous φ;  cc : ∀ (i j : ℕ), Continuous fun t => avs g (fun q => w (PS q) * φ (PS q)) t i j
    let f := fun t m n => w (PS (v3 t m n))*φ (PS (v3 t m n))
    have a := cellint g (F := fun y => φ y^2) (by tint h) (fun i j t m n => 1.274^3/γ i j*(jj m n*f t m n^2)) (fun _ _ => by fun_prop) (fun _ _ _ _ _ => sq_nonneg _) fun i p j t m n I A => by
      --> i : ℕ;  p : i < 640;  j : ℕ;  t m n : ℝ;  I : In i j (Real.cosh m) (-Real.cos n)
      --> A : At (PS (v3 t m n)) (Real.cosh m) (-Real.cos n)
      --> ⊢ 1.274 ^ 3 / γ i j * (jj m n * f t m n ^ 2) ≤ 1.274 ^ 3 * jj m n * φ (PS (v3 t m n)) ^ 2
      have : 0≤jj m n := by rw [jj_eq]; /-> ⊢ 0 ≤ Real.sinh m ^ 2 + Real.sin n ^ 2 -/ positivity
      rw [div_mul_eq_mul_div, div_le_iff₀ (γ0 i p j I.q)]; simp only [f]
      --> ⊢ 1.274 ^ 3 * (jj m n * (w (PS (v3 t m n)) * φ (PS (v3 t m n))) ^ 2) ≤ … * γ i j
      linear_combination 1.274^3*jj m n*φ (PS (v3 t m n))^2*hγ _ _ _ _ _ I A
    --> a : ∫ (t : ℝ) in -π..π, ∑ i ∈ range g.A.n, ∑ j ∈ range g.B.n, g.A.h i * g.B.h j * av2 g.A g.B (fun m n => 1.274 ^ 3 / γ i j * (jj m n * f t m n ^ 2)) i j ≤ ∫ (y : Space), φ y ^ 2
    refine (sub_le_sub_left a _).trans ?_
    --> ⊢ … - ∫ (t : ℝ) in -π..π, ∑ i ∈ range g.A.n, ∑ j ∈ range g.B.n, g.A.h i * g.B.h j * av2 g.A g.B (fun m n => 1.274 ^ 3 / γ i j * (jj m n * f t m n ^ 2)) i j ≤ …
    have b : Lf g.A g.B V (fx e (avs g fun q => w (PS q)*φ (PS q))) = ∫ t in -π..π, ∑ i ∈ range g.A.n, ∑ j ∈ range g.B.n, V i j*(e t*avs g (fun q => w (PS q)*φ (PS q)) t i j) := by
      rw [intervalIntegral.integral_finsetSum fun _ _ => ii]; refine sum_congr rfl fun i _ => ?_
      --> i : ℕ;  x✝ : i ∈ range g.A.n
      --> ⊢ ∑ j ∈ range g.B.n, V i j * fx e … i j = ∫ (x : ℝ) in -π..π, ∑ j ∈ range g.B.n, V i j * (e x * avs g (fun q => w (PS q) * φ (PS q)) x i j)
      rw [intervalIntegral.integral_finsetSum fun _ _ => ii]; /-> ⊢ … = ∑ i_1 ∈ range g.B.n, ∫ (x : ℝ) in -π..π, V i i_1 * (e x * avs g (fun q => w (PS q) * φ (PS q)) x i i_1) -/ simp only [intervalIntegral.integral_const_mul, fx, fc]
    rw [b, ← intervalIntegral.integral_const_mul, ← intervalIntegral.integral_mul_const]; unfold av2
    --> ⊢ ((∫ (x : ℝ) in -π..π, 2 * ∑ i ∈ range g.A.n, ∑ j ∈ range g.B.n, V i j * (e x * avs g (fun q => w (PS q) * φ (PS q)) x i j)) - ∫ (t : ℝ) in -π..π, ∑ i ∈ range g.A.n, ∑ j ∈ range g.B.n, g.A.h i * g.B.h j * av g.A i fun x => av g.B j fun y => … x y) ≤ ∫ (x : ℝ) in -π..π, e x ^ 2 * (nrm γ V / 1.274 ^ 3)
    rw [← intervalIntegral.integral_sub ii ii]
    --> ⊢ (∫ (x : ℝ) in -π..π, … - ∑ i ∈ range g.A.n, ∑ j ∈ range g.B.n, g.A.h i * g.B.h j * av g.A i fun x_1 => av g.B j fun y => (fun m n => 1.274 ^ 3 / γ i j * (jj m n * f x m n ^ 2)) x_1 y) ≤ …
    refine intervalIntegral.integral_mono (by linarith [Real.pi_pos]) ii ii fun t => ?_
    --> t : ℝ
    --> ⊢ (2 * ∑ i ∈ range g.A.n, ∑ j ∈ range g.B.n, V i j * (e t * avs g (fun q => w (PS q) * φ (PS q)) t i j) - ∑ i ∈ range g.A.n, ∑ j ∈ range g.B.n, g.A.h i * g.B.h j * av g.A i fun x => av g.B j fun y => (fun m n => 1.274 ^ 3 / γ i j * (jj m n * f t m n ^ 2)) x y) ≤ e t ^ 2 * (nrm γ V / 1.274 ^ 3)
    simp only [nrm, sum_div, mul_sum, ← sum_sub_distrib]; refine sum_le_sum fun i p => sum_le_sum fun j q => ?_
    --> i : ℕ;  p : i ∈ range g.A.n;  j : ℕ;  q : j ∈ range g.B.n
    --> ⊢ (2 * (V i j * …) - g.A.h i * g.B.h j * av g.A i fun x => av g.B j fun y => 1.274 ^ 3 / γ i j * (jj x y * f t x y ^ 2)) ≤ e t ^ 2 * ((ar i j ^ 2 / (om i j * γ i j))⁻¹ * V i j ^ 2 / 1.274 ^ 3)
    rw [mem_range] at p q
    --> p : i < g.A.n;  q : j < g.B.n
    have ha := g.A.h0 p; have hb := g.B.h0 q; have := γ0 i p j q
    --> ha : 0 < g.A.h i;  hb : 0 < g.B.h j;  this : 0 < γ i j
    have k := cellnorm g p q (f := f t) (by fun_prop) (V i j*e t*γ i j/(1.274^3*(g.A.h i*g.B.h j)))
    --> k : av2 g.A g.B (fun m n => 2 * (V i j * e t * γ i j / (1.274 ^ 3 * (g.A.h i * g.B.h j))) * f t m n - jj m n * f t m n ^ 2) i j ≤ (V i j * e t * γ i j / (1.274 ^ 3 * (g.A.h i * g.B.h j))) ^ 2 * om i j / (g.A.h i * g.B.h j)
    simp (disch := fun_prop) only [av2, av_sub, av_mul] at k
    --> k : ((… * av g.A i fun x => av g.B j (f t x)) - av g.A i fun x => av g.B j fun x_1 => jj x x_1 * f t x x_1 ^ 2) ≤ …
    refine le_trans (le_of_eq ?_) ((mul_le_mul_of_nonneg_left k (show 0≤1.274^3*(g.A.h i*g.B.h j)/γ i j by positivity)).trans_eq ?_)
    --> ⊢ … = 1.274 ^ 3 * (g.A.h i * g.B.h j) / γ i j * ((2 * (V i j * e t * γ i j / (1.274 ^ 3 * (g.A.h i * g.B.h j))) * av g.A i fun x => av g.B j (f t x)) - av g.A i fun x => av g.B j fun x_1 => jj x x_1 * f t x x_1 ^ 2)
    · rw [show avs g (fun q => w (PS q)*φ (PS q)) t i j = av g.A i (fun m => av g.B j (f t m)) from rfl]; simp only [av_mul]; /-> ⊢ 2 * (V i j * (e t * av g.A i fun m => av g.B j (f t m))) - g.A.h i * g.B.h j * (1.274 ^ 3 / γ i j * …) = 1.274 ^ 3 * (g.A.h i * g.B.h j) / γ i j * ((2 * (V i j * e t * γ i j / (1.274 ^ 3 * (g.A.h i * g.B.h j))) * av g.A i fun m => av g.B j (f t m)) - av g.A i fun x => av g.B j fun x_1 => jj x x_1 * f t x x_1 ^ 2) -/ field_simp
    --> ⊢ 1.274 ^ 3 * (g.A.h i * g.B.h j) / γ i j * ((V i j * e t * γ i j / (1.274 ^ 3 * (g.A.h i * g.B.h j))) ^ 2 * om i j / (g.A.h i * g.B.h j)) = …
    · rw [show ar i j = g.A.h i*g.B.h j from rfl]; /-> ⊢ … = e t ^ 2 * (((g.A.h i * g.B.h j) ^ 2 / (om i j * γ i j))⁻¹ * V i j ^ 2 / 1.274 ^ 3) -/ field_simp
  refine PB.lin _ ?_ (fun v φ t a b => ?_) key
  --> ⊢ 0 ≤ (∫ (t : ℝ) in -π..π, e t ^ 2) * (nrm γ V / 1.274 ^ 3)
  · simpa [Lf, fx, fc, avs, av2, av] using key (fun _ => 0) ⟨contDiff_const, .zero⟩
  --> v φ : Space → ℝ;  t : ℝ;  a : Test v;  b : Test φ
  --> ⊢ Lf g.A g.B V (fx e (avs g fun q => w (PS q) * (fun y => v y + t * φ y) (PS q))) = Lf g.A g.B V (fx e (avs g fun q => w (PS q) * v (PS q))) + t * …
  have := a.c; have := b.c; have := ca a; have := ca b
  --> this✝² : Continuous v;  this✝¹ : Continuous φ
  --> this✝ : ∀ (i j : ℕ), Continuous fun t => avs g (fun q => w (PS q) * v (PS q)) t i j
  --> this : ∀ (i j : ℕ), Continuous fun t => avs g (fun q => w (PS q) * φ (PS q)) t i j
  have k s i j : avs g (fun q => w (PS q)*(v (PS q)+t*φ (PS q))) s i j = avs g (fun q => w (PS q)*v (PS q)) s i j+t*avs g (fun q => w (PS q)*φ (PS q)) s i j := by
    simp (disch := fun_prop) only [avs, av2, mul_add, mul_left_comm (w _) t, av_add, av_mul]
  simp only [Lf, fx, fc, k]; simp only [mul_sum, ← sum_add_distrib, mul_add, mul_left_comm (e _) t]
  --> ⊢ ∑ x ∈ range g.A.n, ∑ x_1 ∈ range g.B.n, V x x_1 * ∫ (t_1 : ℝ) in -π..π, e t_1 * avs g (fun q => w (PS q) * v (PS q)) t_1 x x_1 + t * (e t_1 * avs g (fun q => w (PS q) * φ (PS q)) t_1 x x_1) = ∑ x ∈ range g.A.n, ∑ x_1 ∈ range g.B.n, ((V x x_1 * ∫ (t : ℝ) in -π..π, e t * avs g (fun q => w (PS q) * v (PS q)) t x x_1) + t * (V x x_1 * ∫ (t : ℝ) in -π..π, e t * avs g (fun q => w (PS q) * φ (PS q)) t x x_1))
  refine sum_congr rfl fun i _ => sum_congr rfl fun j _ => ?_
  --> i : ℕ;  x✝¹ : i ∈ range g.A.n;  j : ℕ;  x✝ : j ∈ range g.B.n
  --> ⊢ V i j * ∫ (t_1 : ℝ) in -π..π, e t_1 * avs g (fun q => w (PS q) * v (PS q)) t_1 i j + t * (e t_1 * avs g (fun q => w (PS q) * φ (PS q)) t_1 i j) = (V i j * ∫ (t : ℝ) in -π..π, e t * avs g (fun q => w (PS q) * v (PS q)) t i j) + t * (V i j * ∫ (t : ℝ) in -π..π, e t * avs g (fun q => w (PS q) * φ (PS q)) t i j)
  rw [intervalIntegral.integral_add ii ii, intervalIntegral.integral_const_mul]; /-> ⊢ V i j * ((∫ (x : ℝ) in -π..π, e x * avs g (fun q => w (PS q) * v (PS q)) x i j) + t * ∫ (x : ℝ) in -π..π, e x * avs g (fun q => w (PS q) * φ (PS q)) x i j) = … -/ ring
def e1 (U φ : Space → ℝ) (y : Space) : ℝ := ∑ k, d1 φ k y^2/2+U y*φ y^2
lemma e1_int {U φ} (p : Pot U) (h : Test φ) : Integrable (e1 U φ) := by
  have := cd1 h.s; /-> this : ∀ (k : Fin 3), Continuous (d1 φ k) -/ exact Integrable.add (by tint h) (p.sq h)
lemma PS_grad {φ : Space → ℝ} (h : Test φ) (q : Space) : Real.sinh (q 1)^2*Real.sin (q 2)^2*(d1 (φ ∘ PS) 1 q^2+d1 (φ ∘ PS) 2 q^2)+jj (q 1) (q 2)*d1 (φ ∘ PS) 0 q^2 =
    Real.sinh (q 1)^2*Real.sin (q 2)^2*1.274^2*jj (q 1) (q 2)*∑ k, d1 φ k (PS q)^2 := by
  simp only [d1, fderiv_comp q (h.d _) (PS_d q), ContinuousLinearMap.comp_apply, PS_f, v3, map_add, map_smul, smul_eq_mul, Fin.sum_univ_three, jj]
  generalize fderiv ℝ φ (PS q) (ee 0) = x, fderiv ℝ φ (PS q) (ee 1) = y, fderiv ℝ φ (PS q) (ee 2) = z, (1.274:ℝ) = a
  --> x y z a : ℝ  ⊢ (long)
  simp [ee]
  have a := Real.sin_sq (q 0); have b := Real.sin_sq (q 2); have c := Real.sinh_sq (q 1)
  --> a : Real.sin (q.ofLp 0) ^ 2 = 1 - Real.cos (q.ofLp 0) ^ 2
  --> b : Real.sin (q.ofLp 2) ^ 2 = 1 - Real.cos (q.ofLp 2) ^ 2
  --> c : Real.sinh (q.ofLp 1) ^ 2 = Real.cosh (q.ofLp 1) ^ 2 - 1  ⊢ (long)
  grobner
lemma solver (g : Gr) {w : Space → ℝ} (sw : ContDiff ℝ (⊤:ℕ∞) w) {γ c : ℕ → ℕ → ℝ} (γ0 : ∀ i<640, ∀ j<1312, 0<γ i j)
    (hγ : ∀ i j y X Y, In i j X Y → At y X Y → w y^2≤γ i j) {U} (pU : Pot U)
    (hc : ∀ i j y X Y, In i j X Y → At y X Y → c i j≤3.246152*(X^2-Y^2)*U y) (o : ∀ y X Y, At y X Y → xi 640≤X → 0≤U y)
    {Λ κ κ'} (L : 0≤Λ) (H : In1 g.A Λ κ) (H' : In1 g.B Λ κ') (k0 : ∀ j<g.A.n-1, 0≤κ j) (k1 : ∀ j<g.B.n-1, 0≤κ' j)
    (c0 : ∀ i<640, ∀ j<1312, 0≤c i j+Λ) (V : ℕ → ℕ → ℕ → ℕ → ℝ) (V2 : ∀ r<6, V 2 r = 0)
    (P : ∀ m<3, ∀ x, 0 ≤ Qk g.A g.B κ κ' x+Qd g.A g.B c x+((m:ℕ):ℝ)^2*Qd g.A g.B dd x+∑ r ∈ range 6, Lf g.A g.B (V m r) x^2) :
    PB (fun φ => -∫ y, e1 U (fun y => w y*φ y) y) ((∑ r ∈ range 6, nrm γ (V 0 r)+2*∑ r ∈ range 6, nrm γ (V 1 r))/1.274^2/2) := by
  have f := funcPB g sw.continuous γ0 hγ
  --> f : ∀ (V : ℕ → ℕ → ℝ) (e : ℝ → ℝ), Continuous e → PB (fun φ => Lf g.A g.B V (fx e (avs g fun q => w (PS q) * φ (PS q))) ^ 2) ((∫ (t : ℝ) in -π..π, e t ^ 2) * (nrm γ V / 1.274 ^ 3))
  have B := (PB.sum (fun r => (f (V 0 r) (fun _ => 1) continuous_const).add (((f (V 1 r) _ Real.continuous_cos).add (f (V 1 r) _ Real.continuous_sin)).smul two_pos)) 6).smul (k := 1.274/(4*π)) (by positivity)
  have cg {R B C} (h : PB R B) (e : B = C) : PB R C := e ▸ h
  refine cg (B.mono fun φ h => ?_) (by simp [sum_range_succ, integral_cos_sq, integral_sin_sq]; field_simp; ring)
  --> φ : Space → ℝ;  h : Test φ
  --> ⊢ … ≤ 1.274 / (4 * π) * ∑ r ∈ range 6, (Lf g.A g.B (V 0 r) (fx (fun x => 1) (avs g fun q => w (PS q) * φ (PS q))) ^ 2 + 2 * (Lf g.A g.B (V 1 r) (fx Real.cos (avs g fun q => w (PS q) * φ (PS q))) ^ 2 + Lf g.A g.B (V 1 r) (fx Real.sin (avs g fun q => w (PS q) * φ (PS q))) ^ 2))
  clear B f cg
  have d0 : ∀ i<640, ∀ j<1312, 0≤dd i j := fun i p j q => by
    --> i : ℕ;  p : i < 640;  j : ℕ;  q : j < 1312  ⊢ 0 ≤ dd i j
    have := g.xb (i := i+1) (by omega); have := g.yb q.le
    --> this✝ : 1 ≤ xi (i + 1);  this : -1 ≤ et j ∧ et j ≤ 1
    have := (In.sq (i := i) ⟨by omega, q, ⟨le_rfl,(g.x i (by omega)).le⟩, le_rfl, (g.y j q).le⟩ g).2.2.1
    --> this : e2l j ≤ et j ^ 2
    exact add_nonneg (one_div_nonneg.2 (by nlinarith)) (one_div_nonneg.2 (by nlinarith))
  have T := h.mul sw
  --> T : Test fun x => w x * φ x
  set ψ := fun y => w y*φ y
  --> ⊢ -∫ (y : Space), e1 U ψ y ≤ …
  rw [show (fun q => w (PS q)*φ (PS q)) = ψ ∘ PS from rfl]
  --> ⊢ -∫ (y : Space), e1 U ψ y ≤ 1.274 / (4 * π) * ∑ r ∈ range 6, (Lf g.A g.B (V 0 r) (fx (fun x => 1) (avs g (ψ ∘ PS))) ^ 2 + 2 * (Lf g.A g.B (V 1 r) (fx Real.cos (avs g (ψ ∘ PS))) ^ 2 + Lf g.A g.B (V 1 r) (fx Real.sin (avs g (ψ ∘ PS))) ^ 2))
  have s := T.s.comp PS_cd; have gr := PS_grad T
  --> s : ContDiff ℝ (↑⊤) (ψ ∘ PS)
  --> gr : ∀ (q : Space), Real.sinh (q.ofLp 1) ^ 2 * Real.sin (q.ofLp 2) ^ 2 * (d1 (ψ ∘ PS) 1 q ^ 2 + d1 (ψ ∘ PS) 2 q ^ 2) + jj (q.ofLp 1) (q.ofLp 2) * d1 (ψ ∘ PS) 0 q ^ 2 = Real.sinh (q.ofLp 1) ^ 2 * Real.sin (q.ofLp 2) ^ 2 * 1.274 ^ 2 * jj (q.ofLp 1) (q.ofLp 2) * ∑ k, d1 ψ k (PS q) ^ 2
  set f := ψ ∘ PS with hf
  --> ⊢ -∫ (y : Space), e1 U ψ y ≤ 1.274 / (4 * π) * ∑ r ∈ range 6, (Lf g.A g.B (V 0 r) (fx (fun x => 1) (avs g f)) ^ 2 + 2 * (Lf g.A g.B (V 1 r) (fx Real.cos (avs g f)) ^ 2 + Lf g.A g.B (V 1 r) (fx Real.sin (avs g f)) ^ 2))
  have fc := s.continuous; have dc := cd1 s
  --> fc : Continuous f;  dc : ∀ (k : Fin 3), Continuous (d1 f k)
  have D {u : ℝ → Space} {k t} (h : HasDerivAt u (ee k) t) : HasDerivAt (fun t => f (u t)) (d1 f k (u t)) t := (s.differentiable (by simp) _).hasFDerivAt.comp_hasDerivAt t h
  have l k (t : ℝ) : HasDerivAt (fun t : ℝ => t • ee k) (ee k) t := by simpa using (hasDerivAt_id' t).smul_const (ee k)
  have D0 m n t : HasDerivAt (fun t => f (v3 t m n)) (d1 f 0 (v3 t m n)) t := D (((l 0 t).add_const _).add_const _)
  have D1 t n m : HasDerivAt (fun m => f (v3 t m n)) (d1 f 1 (v3 t m n)) m := D (((l 1 m).const_add _).add_const _)
  have D2 t m n : HasDerivAt (fun n => f (v3 t m n)) (d1 f 2 (v3 t m n)) n := D ((l 2 n).const_add _)
  have a := fourier_bound (A := g.A) (B := g.B) V d0 V2 P (x := avs g f) (y := avs g (d1 f 0))
    (fun i j t => av_der g.A i (by fun_prop) (by fun_prop) (fun m t => av_der g.B j (by fun_prop) (by fun_prop) (D0 m) t) t) (avs_c g (dc 0)) (by simp [avs, hf, PS])
  --> a : -(2 * π * ∫ (t : ℝ) in -π..π, Qk g.A g.B κ κ' (avs g f t) + Qd g.A g.B c (avs g f t) + Qd g.A g.B dd (avs g (d1 f 0) t)) ≤ ∑ r ∈ range 6, (Lf g.A g.B (V 0 r) (fx (fun x => 1) (avs g f)) ^ 2 + 2 * (Lf g.A g.B (V 1 r) (fx Real.cos (avs g f)) ^ 2 + Lf g.A g.B (V 1 r) (fx Real.sin (avs g f)) ^ 2))
  have b := cellint g ((e1_int pU T).const_mul (2/1.274)) (fun i j t m n => d1 f 1 (v3 t m n)^2+d1 f 2 (v3 t m n)^2+dd i j*d1 f 0 (v3 t m n)^2+c i j*f (v3 t m n)^2) (fun _ _ => by fun_prop)
    (fun y X Y a b => by have := o y X Y a b; unfold e1; positivity) fun i p j t m n I A => by
      --> i : ℕ;  p : i < 640;  j : ℕ;  t m n : ℝ;  I : In i j (Real.cosh m) (-Real.cos n)
      --> A : At (PS (v3 t m n)) (Real.cosh m) (-Real.cos n)
      --> ⊢ d1 f 1 (v3 t m n) ^ 2 + d1 f 2 (v3 t m n) ^ 2 + dd i j * d1 f 0 (v3 t m n) ^ 2 + c i j * f (v3 t m n) ^ 2 ≤ 1.274 ^ 3 * jj m n * (2 / 1.274 * e1 U ψ (PS (v3 t m n)))
      have u := gr (v3 t m n); simp only [v31, v32] at u
      --> u : Real.sinh m ^ 2 * Real.sin n ^ 2 * (d1 f 1 (v3 t m n) ^ 2 + d1 f 2 (v3 t m n) ^ 2) + jj m n * d1 f 0 (v3 t m n) ^ 2 = Real.sinh m ^ 2 * Real.sin n ^ 2 * 1.274 ^ 2 * jj m n * ∑ k, d1 ψ k (PS (v3 t m n)) ^ 2
      obtain ⟨-,s1,s2,-⟩ := I.sq g
      --> s1 : Real.cosh m ^ 2 ≤ xi (i + 1) ^ 2;  s2 : e2l j ≤ (-Real.cos n) ^ 2
      have p1 : 0<Real.sinh m^2 := by nlinarith only [Real.sinh_sq m, A.x]
      have p2 : 0<Real.sin n^2 := by nlinarith only [Real.sin_sq n, A.l, A.u]
      have v : dd i j ≤ 1/Real.sinh m^2+1/Real.sin n^2 := add_le_add (one_div_le_one_div_of_le p1 (by linarith only [s1, Real.sinh_sq m])) (one_div_le_one_div_of_le p2 (by linarith only [s2, Real.sin_sq n]))
      rw [one_div_add_one_div p1.ne' p2.ne', le_div_iff₀ (mul_pos p1 p2), ← jj_eq] at v
      --> v : dd i j * (Real.sinh m ^ 2 * Real.sin n ^ 2) ≤ jj m n
      have z := hc _ _ _ _ _ I A; rw [← jj] at z
      --> z : c i j ≤ 3.246152 * jj m n * U (PS (v3 t m n))
      apply le_of_mul_le_mul_left _ (mul_pos p1 p2)
      --> ⊢ Real.sinh m ^ 2 * Real.sin n ^ 2 * (… + c i j * f (v3 t m n) ^ 2) ≤ Real.sinh m ^ 2 * Real.sin n ^ 2 * (1.274 ^ 3 * jj m n * …)
      rw [e1, ← sum_div, show ψ (PS (v3 t m n)) = f (v3 t m n) from rfl]
      --> ⊢ … ≤ Real.sinh m ^ 2 * Real.sin n ^ 2 * (1.274 ^ 3 * jj m n * (2 / 1.274 * ((∑ i, d1 ψ i (PS (v3 t m n)) ^ 2) / 2 + U (PS (v3 t m n)) * f (v3 t m n) ^ 2)))
      linear_combination u+d1 f 0 (v3 t m n)^2*v+(Real.sinh m*Real.sin n*f (v3 t m n))^2*z
  --> b : ∫ (t : ℝ) in -π..π, ∑ i ∈ range g.A.n, ∑ j ∈ range g.B.n, g.A.h i * g.B.h j * av2 g.A g.B (fun m n => d1 f 1 (v3 t m n) ^ 2 + d1 f 2 (v3 t m n) ^ 2 + dd i j * d1 f 0 (v3 t m n) ^ 2 + c i j * f (v3 t m n) ^ 2) i j ≤ ∫ (y : Space), 2 / 1.274 * e1 U ψ y
  have c1 := avs_c g fc; have c2 := avs_c g (dc 0)
  --> c1 : ∀ (i j : ℕ), Continuous fun t => avs g f t i j
  --> c2 : ∀ (i j : ℕ), Continuous fun t => avs g (d1 f 0) t i j
  have e : ∫ t in -π..π, (Qk g.A g.B κ κ' (avs g f t)+Qd g.A g.B c (avs g f t)+Qd g.A g.B dd (avs g (d1 f 0) t)) ≤ ∫ y, 2/1.274*e1 U ψ y := by
    refine le_trans (intervalIntegral.integral_mono (by linarith only [Real.pi_pos]) (Continuous.intervalIntegrable ?_ _ _) (Continuous.intervalIntegrable ?_ _ _) fun t => ?_) b
    --> ⊢ Continuous fun t => Qk g.A g.B κ κ' (avs g f t) + Qd g.A g.B c (avs g f t) + Qd g.A g.B dd (avs g (d1 f 0) t)
    · unfold Qk Qd Tq; fun_prop
    --> ⊢ Continuous fun u => ∑ i ∈ range g.A.n, ∑ j ∈ range g.B.n, g.A.h i * g.B.h j * av2 g.A g.B (fun m n => d1 f 1 (v3 u m n) ^ 2 + d1 f 2 (v3 u m n) ^ 2 + dd i j * d1 f 0 (v3 u m n) ^ 2 + c i j * f (v3 u m n) ^ 2) i j
    · unfold av2; /-> ⊢ Continuous fun u => ∑ i ∈ range g.A.n, ∑ j ∈ range g.B.n, g.A.h i * g.B.h j * av g.A i fun x => av g.B j fun y => … x y -/ fun_prop
    --> t : ℝ
    --> ⊢ … ≤ ∑ i ∈ range g.A.n, ∑ j ∈ range g.B.n, g.A.h i * g.B.h j * av2 g.A g.B (fun m n => d1 f 1 (v3 t m n) ^ 2 + d1 f 2 (v3 t m n) ^ 2 + dd i j * d1 f 0 (v3 t m n) ^ 2 + c i j * f (v3 t m n) ^ 2) i j
    exact disc2 L H H' k0 k1 c0 d0 (fun m n => d1 f 0 (v3 t m n)) (D1 t) (D2 t) (by fun_prop) (by fun_prop) (by fun_prop) (by fun_prop)
  rw [integral_const_mul] at e
  --> e : … ≤ 2 / 1.274 * ∫ (a : Space), e1 U ψ a
  rw [div_mul_eq_mul_div, le_div_iff₀ (by positivity)]
  --> ⊢ (-∫ (y : Space), e1 U ψ y) * (4 * π) ≤ 1.274 * …
  linear_combination 1.274*a+1.274*2*π*e
def Iv (l h x : ℝ) := l≤x ∧ x≤h
lemma iv_c (c : ℝ) : Iv c c c := ⟨le_rfl,le_rfl⟩
lemma iv_add {a b c d x y} (p : Iv a b x) (q : Iv c d y) : Iv (a+c) (b+d) (x+y) := ⟨add_le_add p.1 q.1, add_le_add p.2 q.2⟩
lemma iv_sub {a b c d x y} (p : Iv a b x) (q : Iv c d y) : Iv (a-d) (b-c) (x-y) := ⟨sub_le_sub p.1 q.2, sub_le_sub p.2 q.1⟩
lemma iv_mul {a b c d x y} (p : Iv a b x) (q : Iv c d y) : Iv (ml a b c d) (mh a b c d) (x*y) := …  -- left out, as it's proved elsewhere
lemma iv_sqrt {a b x} (p : Iv a b x) : Iv (√a) (√b) (√x) := ⟨Real.sqrt_le_sqrt p.1, Real.sqrt_le_sqrt p.2⟩
lemma iv_exp {a b x} (p : Iv a b x) : Iv (Real.exp a) (Real.exp b) (Real.exp x) := ⟨Real.exp_le_exp.2 p.1, Real.exp_le_exp.2 p.2⟩
lemma iv_inv {a b x} (p : Iv a b x) : Iv (1/max b 0.01) (1/max a 0.01) (1/max x 0.01) := by
  obtain ⟨u,v⟩ := p; /-> u : a ≤ x;  v : x ≤ b -/ constructor <;> gcongr
def Bin (k : ℕ) (w al : ℝ) := Iv (wL k) (wH k) w ∧ Iv (alL k) (alH k) al
lemma mw {k w al} (h : Bin k w al) : Iv (wL k) (wH k) w := h.1
lemma mal {k w al} (h : Bin k w al) : Iv (alL k) (alH k) al := h.2
def rv (w al : ℝ) : ℝ := (w*w)
lemma mv {k w al} (h : Bin k w al) : Iv (vL k) (vH k) (rv w al) := by
  unfold vL vH rv
  --> ⊢ Iv (x1L k) (x1H k) (w * w)
  exact (show Iv (x1L k) (x1H k) _ from iv_mul (mw h) (mw h))
def ru (w al : ℝ) : ℝ := ((1)-(rv w al))
lemma mu {k w al} (h : Bin k w al) : Iv (uL k) (uH k) (ru w al) := by
  unfold uL uH ru
  --> ⊢ Iv (1 - vH k) (1 - vL k) (1 - rv w al)
  exact (iv_sub (iv_c (1)) (mv h))
def rsu (w al : ℝ) : ℝ := (Real.sqrt (ru w al))
lemma msu {k w al} (h : Bin k w al) : Iv (suL k) (suH k) (rsu w al) := by
  unfold suL suH rsu
  --> ⊢ Iv √(uL k) √(uH k) √(ru w al)
  exact (iv_sqrt (mu h))
def rro (w al : ℝ) : ℝ := ((rv w al)-(al*(ru w al)))
lemma mro {k w al} (h : Bin k w al) : Iv (roL k) (roH k) (rro w al) := by
  unfold roL roH rro
  --> ⊢ Iv (vL k - x2H k) (vH k - x2L k) (rv w al - al * ru w al)
  exact (iv_sub (mv h) (show Iv (x2L k) (x2H k) _ from iv_mul (mal h) (mu h)))
def rP0 (w al : ℝ) : ℝ := ((3.86)+((rv w al)*((-7.993)+((rv w al)*((8.19)+((rv w al)*(140.026)))))))
lemma mP0 {k w al} (h : Bin k w al) : Iv (P0L k) (P0H k) (rP0 w al) := by
  unfold P0L P0H rP0
  --> ⊢ Iv (3.86 + x5L k) (3.86 + x5H k) (3.86 + rv w al * (-7.993 + rv w al * (8.19 + rv w al * 140.026)))
  exact (iv_add (iv_c (3.86)) (show Iv (x5L k) (x5H k) _ from iv_mul (mv h) (iv_add (iv_c (-7.993)) (show Iv (x4L k) (x4H k) _ from iv_mul (mv h) (iv_add (iv_c (8.19)) (show Iv (x3L k) (x3H k) _ from iv_mul (mv h) (iv_c (140.026))))))))
def rP1 (w al : ℝ) : ℝ := ((3.86)+((rv w al)*(((2)*(-7.993))+((rv w al)*(((3)*(8.19))+(((rv w al)*(4))*(140.026)))))))
lemma mP1 {k w al} (h : Bin k w al) : Iv (P1L k) (P1H k) (rP1 w al) := by
  unfold P1L P1H rP1
  --> ⊢ Iv (3.86 + x11L k) (3.86 + x11H k) (3.86 + rv w al * (2 * -7.993 + rv w al * (3 * 8.19 + rv w al * 4 * 140.026)))
  exact (iv_add (iv_c (3.86)) (show Iv (x11L k) (x11H k) _ from iv_mul (mv h) (iv_add (show Iv (x6L k) (x6H k) _ from iv_mul (iv_c (2)) (iv_c (-7.993))) (show Iv (x10L k) (x10H k) _ from iv_mul (mv h) (iv_add (show Iv (x7L k) (x7H k) _ from iv_mul (iv_c (3)) (iv_c (8.19))) (show Iv (x9L k) (x9H k) _ from iv_mul (show Iv (x8L k) (x8H k) _ from iv_mul (mv h) (iv_c (4))) (iv_c (140.026))))))))
def rP2 (w al : ℝ) : ℝ := (((2)*(-7.993))+((rv w al)*(((6)*(8.19))+(((rv w al)*(12))*(140.026)))))
lemma mP2 {k w al} (h : Bin k w al) : Iv (P2L k) (P2H k) (rP2 w al) := …  -- left out, as it's much like another proof
def rE (w al : ℝ) : ℝ := (Real.exp ((0)-((rv w al)*(rP0 w al))))
lemma mE {k w al} (h : Bin k w al) : Iv (EL k) (EH k) (rE w al) := by
  unfold EL EH rE
  --> ⊢ Iv (rexp (0 - x17H k)) (rexp (0 - x17L k)) (rexp (0 - rv w al * rP0 w al))
  exact (iv_exp (iv_sub (iv_c (0)) (show Iv (x17L k) (x17H k) _ from iv_mul (mv h) (mP0 h))))
def rA (w al : ℝ) : ℝ := ((2)+((ru w al)*(rP1 w al)))
lemma mA {k w al} (h : Bin k w al) : Iv (AL k) (AH k) (rA w al) := by
  unfold AL AH rA
  --> ⊢ Iv (2 + x18L k) (2 + x18H k) (2 + ru w al * rP1 w al)
  exact (iv_add (iv_c (2)) (show Iv (x18L k) (x18H k) _ from iv_mul (mu h) (mP1 h)))
def rB (w al : ℝ) : ℝ := ((((3)+((ru w al)*(rP1 w al)))*(rA w al))+((ru w al)*((rP1 w al)-((ru w al)*(rP2 w al)))))
lemma mB {k w al} (h : Bin k w al) : Iv (BL k) (BH k) (rB w al) := by
  unfold BL BH rB
  --> ⊢ Iv (x20L k + x22L k) (x20H k + x22H k) ((3 + ru w al * rP1 w al) * rA w al + ru w al * (rP1 w al - ru w al * rP2 w al))
  exact (iv_add (show Iv (x20L k) (x20H k) _ from iv_mul (iv_add (iv_c (3)) (show Iv (x19L k) (x19H k) _ from iv_mul (mu h) (mP1 h))) (mA h)) (show Iv (x22L k) (x22H k) _ from iv_mul (mu h) (iv_sub (mP1 h) (show Iv (x21L k) (x21H k) _ from iv_mul (mu h) (mP2 h)))))
def rH (w al : ℝ) : ℝ := (((ru w al)*(ru w al))*(rE w al))
lemma mH {k w al} (h : Bin k w al) : Iv (HL k) (HH k) (rH w al) := by
  unfold HL HH rH
  --> ⊢ Iv (x24L k) (x24H k) (ru w al * ru w al * rE w al)
  exact (show Iv (x24L k) (x24H k) _ from iv_mul (show Iv (x23L k) (x23H k) _ from iv_mul (mu h) (mu h)) (mE h))
def rH1 (w al : ℝ) : ℝ := ((0)-(((ru w al)*(rH w al))*(rA w al)))
lemma mH1 {k w al} (h : Bin k w al) : Iv (H1L k) (H1H k) (rH1 w al) := by
  unfold H1L H1H rH1
  --> ⊢ Iv (0 - x26H k) (0 - x26L k) (0 - ru w al * rH w al * rA w al)
  exact (iv_sub (iv_c (0)) (show Iv (x26L k) (x26H k) _ from iv_mul (show Iv (x25L k) (x25H k) _ from iv_mul (mu h) (mH h)) (mA h)))
def rC (w al : ℝ) : ℝ := (((rH w al)*((((((1.5)*(ru w al))*(rA w al))-(((rro w al)*(ru w al))*(rB w al)))+((1.5)*(3.336)))-(((3.336)*(rro w al))*(rA w al))))-((((((0.5)*(3.336))*(3.336))*(rro w al))*(ru w al))*(rE w al)))
lemma mC {k w al} (h : Bin k w al) : Iv (CL k) (CH k) (rC w al) := by
  unfold CL CH rC
  --> ⊢ Iv (x34L k - x39H k) (x34H k - x39L k) (rH w al * (1.5 * ru w al * rA w al - rro w al * ru w al * rB w al + 1.5 * 3.336 - 3.336 * rro w al * rA w al) - 0.5 * 3.336 * 3.336 * rro w al * ru w al * rE w al)
  exact (iv_sub (show Iv (x34L k) (x34H k) _ from iv_mul (mH h) (iv_sub (iv_add (iv_sub (show Iv (x28L k) (x28H k) _ from iv_mul (show Iv (x27L k) (x27H k) _ from iv_mul (iv_c (1.5)) (mu h)) (mA h)) (show Iv (x30L k) (x30H k) _ from iv_mul (show Iv (x29L k) (x29H k) _ from iv_mul (mro h) (mu h)) (mB h))) (show Iv (x31L k) (x31H k) _ from iv_mul (iv_c (1.5)) (iv_c (3.336)))) (show Iv (x33L k) (x33H k) _ from iv_mul (show Iv (x32L k) (x32H k) _ from iv_mul (iv_c (3.336)) (mro h)) (mA h)))) (show Iv (x39L k) (x39H k) _ from iv_mul (show Iv (x38L k) (x38H k) _ from iv_mul (show Iv (x37L k) (x37H k) _ from iv_mul (show Iv (x36L k) (x36H k) _ from iv_mul (show Iv (x35L k) (x35H k) _ from iv_mul (iv_c (0.5)) (iv_c (3.336))) (iv_c (3.336))) (mro h)) (mu h)) (mE h)))
def rK (w al : ℝ) : ℝ := ((rH1 w al)-(((0.5)*(3.336))*(rH w al)))
lemma mK {k w al} (h : Bin k w al) : Iv (KL k) (KH k) (rK w al) := by
  unfold KL KH rK
  --> ⊢ Iv (H1L k - x41H k) (H1H k - x41L k) (rH1 w al - 0.5 * 3.336 * rH w al)
  exact (iv_sub (mH1 h) (show Iv (x41L k) (x41H k) _ from iv_mul (show Iv (x40L k) (x40H k) _ from iv_mul (iv_c (0.5)) (iv_c (3.336))) (mH h)))
def rde (w al : ℝ) : ℝ := (1/max ((rv w al)+((0.026)*(ru w al))) 0.01)
lemma mde {k w al} (h : Bin k w al) : Iv (deL k) (deH k) (rde w al) := by
  unfold deL deH rde
  --> ⊢ Iv (1 / max (vH k + x42H k) 1e-2) (1 / max (vL k + x42L k) 1e-2) (1 / max (rv w al + 26e-3 * ru w al) 1e-2)
  exact (iv_inv (iv_add (mv h) (show Iv (x42L k) (x42H k) _ from iv_mul (iv_c (0.026)) (mu h))))
def rn2 (w al : ℝ) : ℝ := ((ru w al)*(rde w al))
lemma mn2 {k w al} (h : Bin k w al) : Iv (n2L k) (n2H k) (rn2 w al) := by
  unfold n2L n2H rn2
  --> ⊢ Iv (x43L k) (x43H k) (ru w al * rde w al)
  exact (show Iv (x43L k) (x43H k) _ from iv_mul (mu h) (mde h))
def rn (w al : ℝ) : ℝ := (Real.sqrt (rn2 w al))
lemma mn {k w al} (h : Bin k w al) : Iv (nL k) (nH k) (rn w al) := by
  unfold nL nH rn
  --> ⊢ Iv √(n2L k) √(n2H k) √(rn2 w al)
  exact (iv_sqrt (mn2 h))
def rta (w al : ℝ) : ℝ := ((rro w al)*(rde w al))
lemma mta {k w al} (h : Bin k w al) : Iv (taL k) (taH k) (rta w al) := by
  unfold taL taH rta
  --> ⊢ Iv (x44L k) (x44H k) (rro w al * rde w al)
  exact (show Iv (x44L k) (x44H k) _ from iv_mul (mro h) (mde h))
def rg2 (w al : ℝ) : ℝ := ((1)+(((3.529)*(rH w al))*(rn w al)))
lemma mg2 {k w al} (h : Bin k w al) : Iv (g2L k) (g2H k) (rg2 w al) := by
  unfold g2L g2H rg2
  --> ⊢ Iv (1 + x46L k) (1 + x46H k) (1 + 3.529 * rH w al * rn w al)
  exact (iv_add (iv_c (1)) (show Iv (x46L k) (x46H k) _ from iv_mul (show Iv (x45L k) (x45H k) _ from iv_mul (iv_c (3.529)) (mH h)) (mn h)))
def rF1 (w al : ℝ) : ℝ := ((rH1 w al)-(((0.5)*(rH w al))*(rn2 w al)))
lemma mF1 {k w al} (h : Bin k w al) : Iv (F1L k) (F1H k) (rF1 w al) := by
  unfold F1L F1H rF1
  --> ⊢ Iv (H1L k - x48H k) (H1H k - x48L k) (rH1 w al - 0.5 * rH w al * rn2 w al)
  exact (iv_sub (mH1 h) (show Iv (x48L k) (x48H k) _ from iv_mul (show Iv (x47L k) (x47H k) _ from iv_mul (iv_c (0.5)) (mH h)) (mn2 h)))
def rwq (w al : ℝ) : ℝ := ((((3.529)*(rsu w al))*(((rC w al)+(rK w al))-(0.001)))-(w*((((3.529)*(rn w al))*(((rC w al)+((rta w al)*(rK w al)))+((((0.75)*(rH w al))*(rn2 w al))*((1)-(rta w al)))))+(((((((0.5)*(3.529))*(3.529))*(rta w al))*(rF1 w al))*(rF1 w al))*(1/max (rg2 w al) 0.01)))))
lemma mwq {k w al} (h : Bin k w al) : Iv (wqL k) (wqH k) (rwq w al) := by
  unfold wqL wqH rwq
  --> ⊢ Iv (x50L k - x63H k) (x50H k - x63L k) (3.529 * rsu w al * (rC w al + rK w al - 1e-3) - w * (3.529 * rn w al * (rC w al + rta w al * rK w al + 0.75 * rH w al * rn2 w al * (1 - rta w al)) + 0.5 * 3.529 * 3.529 * rta w al * rF1 w al * rF1 w al * (1 / max (rg2 w al) 1e-2)))
  exact (iv_sub (show Iv (x50L k) (x50H k) _ from iv_mul (show Iv (x49L k) (x49H k) _ from iv_mul (iv_c (3.529)) (msu h)) (iv_sub (iv_add (mC h) (mK h)) (iv_c (0.001)))) (show Iv (x63L k) (x63H k) _ from iv_mul (mw h) (iv_add (show Iv (x56L k) (x56H k) _ from iv_mul (show Iv (x51L k) (x51H k) _ from iv_mul (iv_c (3.529)) (mn h)) (iv_add (iv_add (mC h) (show Iv (x52L k) (x52H k) _ from iv_mul (mta h) (mK h))) (show Iv (x55L k) (x55H k) _ from iv_mul (show Iv (x54L k) (x54H k) _ from iv_mul (show Iv (x53L k) (x53H k) _ from iv_mul (iv_c (0.75)) (mH h)) (mn2 h)) (iv_sub (iv_c (1)) (mta h))))) (show Iv (x62L k) (x62H k) _ from iv_mul (show Iv (x61L k) (x61H k) _ from iv_mul (show Iv (x60L k) (x60H k) _ from iv_mul (show Iv (x59L k) (x59H k) _ from iv_mul (show Iv (x58L k) (x58H k) _ from iv_mul (show Iv (x57L k) (x57H k) _ from iv_mul (iv_c (0.5)) (iv_c (3.529))) (iv_c (3.529))) (mta h)) (mF1 h)) (mF1 h)) (iv_inv (mg2 h))))))
def rwg (w al : ℝ) : ℝ := (w*(rg2 w al))
lemma mwg {k w al} (h : Bin k w al) : Iv (wgL k) (wgH k) (rwg w al) := by
  unfold wgL wgH rwg
  --> ⊢ Iv (x64L k) (x64H k) (w * rg2 w al)
  exact (show Iv (x64L k) (x64H k) _ from iv_mul (mw h) (mg2 h))
def rwf (w al : ℝ) : ℝ := (((3.529)*(rH w al))*(rsu w al))
lemma mwf {k w al} (h : Bin k w al) : Iv (wfL k) (wfH k) (rwf w al) := by
  unfold wfL wfH rwf
  --> ⊢ Iv (x66L k) (x66H k) (3.529 * rH w al * rsu w al)
  exact (show Iv (x66L k) (x66H k) _ from iv_mul (show Iv (x65L k) (x65H k) _ from iv_mul (iv_c (3.529)) (mH h)) (msu h))
def rQ1 (w al : ℝ) : ℝ := (((0)-(rK w al))-(((0.75)*(ru w al))*((2)+(rP0 w al))))
lemma mQ1 {k w al} (h : Bin k w al) : Iv (Q1L k) (Q1H k) (rQ1 w al) := by
  unfold Q1L Q1H rQ1
  --> ⊢ Iv (0 - KH k - x68H k) (0 - KL k - x68L k) (0 - rK w al - 0.75 * ru w al * (2 + rP0 w al))
  exact (iv_sub (iv_sub (iv_c (0)) (mK h)) (show Iv (x68L k) (x68H k) _ from iv_mul (show Iv (x67L k) (x67H k) _ from iv_mul (iv_c (0.75)) (mu h)) (iv_add (iv_c (2)) (mP0 h))))
open scoped Real
def uu (t : ℝ) : ℝ := (1+t)⁻¹
def pp0 (v : ℝ) : ℝ := (3.86)+v*((-7.993)+v*((8.19)+v*(140.026)))
def pp1 (v : ℝ) : ℝ := (3.86)+v*(2*(-7.993)+v*(3*(8.19)+v*4*(140.026)))
def pp2 (v : ℝ) : ℝ := 2*(-7.993)+v*(6*(8.19)+v*12*(140.026))
def EE (t : ℝ) : ℝ := Real.exp (0-(1-uu t)*pp0 (1-uu t))
def AA (t : ℝ) : ℝ := 2+uu t*pp1 (1-uu t)
def BB (t : ℝ) : ℝ := (3+uu t*pp1 (1-uu t))*AA t+uu t*(pp1 (1-uu t)-uu t*pp2 (1-uu t))
def Hf (t : ℝ) : ℝ := uu t*uu t*EE t
def nn (b t : ℝ) : ℝ := (√(t+b))⁻¹
def F0 (b t : ℝ) : ℝ := 3.529*Hf t*nn b t
def F1 (b t : ℝ) : ℝ := -F0 b t*(uu t*AA t+nn b t^2/2)
def F2 (b t : ℝ) : ℝ := F0 b t*(uu t^2*BB t+uu t*AA t*nn b t^2+3/4*nn b t^4)
lemma F0_pos {b t} (p : 0≤b) (q : 0<t) : 0<F0 b t := by unfold F0 Hf nn EE uu; /-> ⊢ 0 < 3.529 * ((1 + t)⁻¹ * (1 + t)⁻¹ * rexp (0 - (1 - (1 + t)⁻¹) * pp0 (1 - (1 + t)⁻¹))) * (√(t + b))⁻¹ -/ positivity
lemma F_der {b t} (p : 0≤b) (q : 0<t) : HasDerivAt (F0 b) (F1 b t) t ∧ HasDerivAt (F1 b) (F2 b t) t := by
  have u : HasDerivAt uu (-uu t^2) t := (((hasDerivAt_id' t).const_add 1).inv (by positivity)).congr_deriv (by unfold uu; /-> ⊢ -1 / (1 + t) ^ 2 = -(1 + t)⁻¹ ^ 2 -/ field_simp)
  have v := u.const_sub 1
  --> v : HasDerivAt (fun x => 1 - uu x) (- -uu t ^ 2) t
  have e : HasDerivAt EE (-EE t*uu t^2*pp1 (1-uu t)) t :=
    ((v.fun_mul ((v.fun_mul ((v.fun_mul ((v.mul_const (140.026)).const_add (8.19))).const_add (-7.993))).const_add (3.86))).const_sub 0).exp.congr_deriv (by unfold EE pp1 pp0; generalize Real.exp _ = z; /-> z : ℝ  ⊢ z * -(- -uu t ^ 2 * (3.86 + (1 - uu t) * (-7.993 + (1 - uu t) * (8.19 + (1 - uu t) * 140.026))) + (1 - uu t) * (- -uu t ^ 2 * (-7.993 + (1 - uu t) * (8.19 + (1 - uu t) * 140.026)) + (1 - uu t) * (- -uu t ^ 2 * (8.19 + (1 - uu t) * 140.026) + (1 - uu t) * (- -uu t ^ 2 * 140.026)))) = -z * uu t ^ 2 * (3.86 + (1 - uu t) * (2 * -7.993 + (1 - uu t) * (3 * 8.19 + (1 - uu t) * 4 * 140.026))) -/ ring)
  have a : HasDerivAt AA _ t := (u.fun_mul ((v.fun_mul ((v.fun_mul (((v.mul_const 4).mul_const (140.026)).const_add (3*(8.19)))).const_add (2*(-7.993)))).const_add (3.86))).const_add 2
  --> a : HasDerivAt AA (-uu t ^ 2 * (3.86 + (1 - uu t) * (2 * -7.993 + (1 - uu t) * (3 * 8.19 + (1 - uu t) * 4 * 140.026))) + uu t * (- -uu t ^ 2 * (2 * -7.993 + (1 - uu t) * (3 * 8.19 + (1 - uu t) * 4 * 140.026)) + (1 - uu t) * (- -uu t ^ 2 * (3 * 8.19 + (1 - uu t) * 4 * 140.026) + (1 - uu t) * (- -uu t ^ 2 * 4 * 140.026)))) t
  have n : HasDerivAt (nn b) (-nn b t^3/2) t := ((((hasDerivAt_id' t).add_const b).sqrt (by positivity)).inv (by positivity)).congr_deriv (by unfold nn; /-> ⊢ -(1 / (2 * √(t + b))) / √(t + b) ^ 2 = -(√(t + b))⁻¹ ^ 3 / 2 -/ ring)
  have f : HasDerivAt (F0 b) (F1 b t) t := ((((u.fun_mul u).fun_mul e).const_mul 3.529).fun_mul n).congr_deriv (by unfold F1 F0 Hf AA; /-> ⊢ 3.529 * ((-uu t ^ 2 * uu t + uu t * -uu t ^ 2) * EE t + uu t * uu t * (-EE t * uu t ^ 2 * pp1 (1 - uu t))) * nn b t + 3.529 * (uu t * uu t * EE t) * (-nn b t ^ 3 / 2) = -(3.529 * (uu t * uu t * EE t) * nn b t) * (uu t * (2 + uu t * pp1 (1 - uu t)) + nn b t ^ 2 / 2) -/ ring)
  exact ⟨f, (f.fun_neg.fun_mul ((u.fun_mul a).fun_add ((n.fun_pow 2).div_const 2))).congr_deriv (by unfold F2 F1 BB AA pp1 pp2; push_cast; ring)⟩
def Xs (t : ℝ) : ℝ := (3.336*(F0 0 t-F0 0.026 t)-(F1 0 t-F1 0.026 t))/2
def Xd (t : ℝ) : ℝ := (3.336*(F1 0 t-F1 0.026 t)-(F2 0 t-F2 0.026 t))/2
def qr (al t : ℝ) : ℝ := 3*Xs t+(t-al)*(2*Xd t-3.336^2*(F0 0 t-F0 0.026 t)/2-F1 0.026 t^2/(1+F0 0.026 t)/2)-3.529*3/4*al*nn 0 t^5
lemma ww_b {t} (p : 0<t) : 0<ww t ∧ ww t≤1 ∧ ww t*ww t = t*uu t :=
  ⟨by unfold ww; positivity, Real.sqrt_le_one.2 (div_le_one_of_le₀ (by linarith) (by linarith)), Real.mul_self_sqrt (by positivity)⟩
lemma radial {t al k} (p : 0<t) (h : Bin k (ww t) al) (Q : -100≤Q1L k ∧ (0≤Q1L k ∨ 100≤k)) :
    rg2 (ww t) al = 1+F0 0.026 t ∧ rwf (ww t) al = ww t*F0 0 t ∧ rwq (ww t) al ≤ ww t*qr al t := by
  obtain ⟨w0,w1,w2⟩ := ww_b p
  --> w0 : 0 < ww t;  w1 : ww t ≤ 1;  w2 : ww t * ww t = t * uu t
  have u0 : 0<uu t := by unfold uu; /-> ⊢ 0 < (1 + t)⁻¹ -/ positivity
  have tu : t*uu t = 1-uu t := by unfold uu; field_simp; /-> ⊢ t = 1 + t - 1 -/ ring
  have sq : √(uu t) = ww t*nn 0 t := by simp only [ww, nn, uu, Real.sqrt_inv, Real.sqrt_div p.le, add_zero]; /-> ⊢ (√(1 + t))⁻¹ = √t / √(1 + t) * (√t)⁻¹ -/ field_simp
  generalize ww t = w at *
  --> w : ℝ;  h : Bin k w al;  w0 : 0 < w;  w1 : w ≤ 1;  w2 : w * w = t * uu t;  sq : √(uu t) = w * nn 0 t
  --> ⊢ rg2 w al = 1 + F0 26e-3 t ∧ rwf w al = w * F0 0 t ∧ rwq w al ≤ w * qr al t
  have v : rv w al = 1-uu t := w2.trans tu
  have u : ru w al = uu t := by rw [ru,v]; /-> ⊢ 1 - (1 - uu t) = uu t -/ ring
  have su : rsu w al = w*nn 0 t := by rw [rsu,u,sq]
  have ro : rro w al = (t-al)*uu t := by rw [rro,u,v]; /-> ⊢ 1 - uu t - al * uu t = (t - al) * uu t -/ linarith
  have P0 : rP0 w al = pp0 (1-uu t) := by rw [rP0,v]; /-> ⊢ 3.86 + (1 - uu t) * (-7.993 + (1 - uu t) * (8.19 + (1 - uu t) * 140.026)) = pp0 (1 - uu t) -/ rfl
  have E : rE w al = EE t := by rw [rE,P0,v]; /-> ⊢ rexp (0 - (1 - uu t) * pp0 (1 - uu t)) = EE t -/ rfl
  have A : rA w al = AA t := by rw [rA,rP1,u,v]; /-> ⊢ 2 + uu t * (3.86 + (1 - uu t) * (2 * -7.993 + (1 - uu t) * (3 * 8.19 + (1 - uu t) * 4 * 140.026))) = AA t -/ rfl
  have B : rB w al = BB t := by rw [rB,rP1,rP2,A,u,v]; /-> ⊢ (3 + uu t * (3.86 + (1 - uu t) * (2 * -7.993 + (1 - uu t) * (3 * 8.19 + (1 - uu t) * 4 * 140.026)))) * AA t + uu t * (3.86 + (1 - uu t) * (2 * -7.993 + (1 - uu t) * (3 * 8.19 + (1 - uu t) * 4 * 140.026)) - uu t * (2 * -7.993 + (1 - uu t) * (6 * 8.19 + (1 - uu t) * 12 * 140.026))) = BB t -/ rfl
  have H : rH w al = Hf t := by rw [rH,u,E]; /-> ⊢ uu t * uu t * EE t = Hf t -/ rfl
  have nb b (q : 0≤b) : nn b t^2 = (t+b)⁻¹ := by rw [nn, inv_pow, Real.sq_sqrt (by positivity)]
  have de : uu t*rde w al = nn 0.026 t^2 := by
    rw [rde,u,v,max_eq_left (by nlinarith), nb _ (by norm_num), ← tu]; /-> ⊢ uu t * (1 / (t * uu t + 26e-3 * uu t)) = (t + 26e-3)⁻¹ -/ field_simp
  have n2 : rn2 w al = nn 0.026 t^2 := by rw [rn2,u,de]
  have n : rn w al = nn 0.026 t := by rw [rn,n2,Real.sqrt_sq (by unfold nn; /-> ⊢ 0 ≤ (√(t + 26e-3))⁻¹ -/ positivity)]
  have ta : rta w al = (t-al)*nn 0.026 t^2 := by rw [rta,ro,mul_assoc,de]
  have g : rg2 w al = 1+F0 0.026 t := by rw [rg2,H,n]; /-> ⊢ 1 + 3.529 * Hf t * nn 26e-3 t = 1 + F0 26e-3 t -/ rfl
  refine ⟨g, by rw [rwf,H,su,F0]; ring, ?_⟩
  --> ⊢ rwq w al ≤ w * qr al t
  have tn : t*nn 0 t^2 = 1 := by rw [nb _ le_rfl]; /-> ⊢ t * (t + 0)⁻¹ = 1 -/ simp [p.ne']
  have a0 : 0≤al := h.2.1
  have a1 : al≤0.000000000001 := h.2.2
  have q1 : -0.001 ≤ al*nn 0 t^2*rQ1 w al := by
    have m := (mQ1 h).1; have z : 0≤al*nn 0 t^2 := by positivity
    --> m : Q1L k ≤ rQ1 w al
    rcases Q.2 with q | q
    --> q : 0 ≤ Q1L k
    · nlinarith only [m,z,q]
    --> q : 100 ≤ k
    have : (100:ℝ)≤k := by exact_mod_cast q
    have : 0.001≤w := by have q := h.1.1; unfold wL at q; /-> q : ↑k / 65536 ≤ w -/ linarith
    have : 0.000001≤t := by nlinarith [mul_pos p (mul_pos p u0)]
    have : al*nn 0 t^2 ≤ 0.000001 := by linear_combination nn 0 t^2*a1+0.000001*nn 0 t^2*this+0.000001*tn
    nlinarith only [this,z,m,Q.1]
  have q2 : (1-Hf t)*nn 0 t^2 ≤ uu t*(2+pp0 (1-uu t)) := by
    have v0 : 0≤1-uu t := by rw [← tu]; /-> ⊢ 0 ≤ t * uu t -/ positivity
    have P : 0≤pp0 (1-uu t) := by generalize 1-uu t = v at v0; unfold pp0; /-> v : ℝ;  v0 : 0 ≤ v  ⊢ 0 ≤ 3.86 + v * (-7.993 + v * (8.19 + v * 140.026)) -/ nlinarith only [v0, mul_nonneg v0 (sq_nonneg (v-0.15)), sq_nonneg (v-0.15)]
    have e : _ ≤ EE t := Real.add_one_le_exp _
    --> e : 0 - (1 - uu t) * pp0 (1 - uu t) + 1 ≤ EE t
    have : 1-Hf t ≤ t*uu t*(2+pp0 (1-uu t)) := by
      rw [tu,Hf]; /-> ⊢ 1 - uu t * uu t * EE t ≤ (1 - uu t) * (2 + pp0 (1 - uu t)) -/ linear_combination uu t^2*e+sq_nonneg (1-uu t)+(1-uu t)^2*(1+uu t)*P
    linear_combination nn 0 t^2*this+uu t*(2+pp0 (1-uu t))*tn
  have n0 : 0<nn 0 t := by unfold nn; /-> ⊢ 0 < (√(t + 0))⁻¹ -/ positivity
  rw [rwq, g, max_eq_left (by linarith [F0_pos (b := 0.026) (by norm_num) p]), qr, div_eq_mul_one_div (F1 _ _^2)]
  --> ⊢ 3.529 * rsu w al * (rC w al + rK w al - 1e-3) - w * (3.529 * rn w al * (rC w al + rta w al * rK w al + 0.75 * rH w al * rn2 w al * (1 - rta w al)) + 0.5 * 3.529 * 3.529 * rta w al * rF1 w al * rF1 w al * (1 / (1 + F0 26e-3 t))) ≤ w * (3 * Xs t + (t - al) * (2 * Xd t - 3.336 ^ 2 * (F0 0 t - F0 26e-3 t) / 2 - F1 26e-3 t ^ 2 * (1 / (1 + F0 26e-3 t)) / 2) - 3.529 * 3 / 4 * al * nn 0 t ^ 5)
  generalize 1/(1+F0 0.026 t) = z
  --> z : ℝ
  --> ⊢ … - w * (… + … * z) ≤ w * (3 * Xs t + (t - al) * (… - F1 26e-3 t ^ 2 * z / 2) - 3.529 * 3 / 4 * al * nn 0 t ^ 5)
  simp only [rQ1, rC, rK, rF1, rH1, su, ta, n, n2, H, A, B, E, ro, u, P0, Xs, Xd, F2, F1, F0, Hf] at q1 q2 ⊢
  --> q2 : (1 - uu t * uu t * EE t) * nn 0 t ^ 2 ≤ uu t * (2 + pp0 (1 - uu t))
  --> q1 : -1e-3 ≤ al * nn 0 t ^ 2 * (0 - (0 - uu t * (uu t * uu t * EE t) * AA t - 0.5 * 3.336 * (uu t * uu t * EE t)) - 0.75 * uu t * (2 + pp0 (1 - uu t)))
  --> ⊢ (long)
  linear_combination 3.529*w*nn 0 t*(q1+3/4*al*nn 0 t^2*q2+uu t^2*EE t*(uu t*AA t+3.336/2+3/4*nn 0 t^2)*tn)
def tt (al : ℝ) (y : Space) : ℝ := ‖y‖^2+al
def gw (al : ℝ) (y : Space) : ℝ := √(1+F0 0.026 (tt al y))
section
variable {al : ℝ} (a : 0<al)
include a
lemma tt_pos (y) : 0<tt al y := by unfold tt; /-> ⊢ 0 < ‖y‖ ^ 2 + al -/ positivity
lemma F_cd {b} (p : 0≤b) : ContDiff ℝ (⊤:ℕ∞) (fun y => F0 b (tt al y)) ∧ ContDiff ℝ (⊤:ℕ∞) (fun y => F1 b (tt al y)) ∧ ContDiff ℝ (⊤:ℕ∞) (fun y => F2 b (tt al y)) ∧ ContDiff ℝ (⊤:ℕ∞) (fun y => nn b (tt al y)) := by
  have t : ContDiff ℝ (⊤:ℕ∞) (tt al) := (contDiff_norm_sq ℝ).add contDiff_const
  have u : ContDiff ℝ (⊤:ℕ∞) (fun y => uu (tt al y)) := (contDiff_const.add t).inv fun y => by have := tt_pos a y; /-> y : Space;  this : 0 < tt al y  ⊢ 1 + tt al y ≠ 0 -/ positivity
  have n : ContDiff ℝ (⊤:ℕ∞) (fun y => nn b (tt al y)) := ((t.add contDiff_const).sqrt fun y => by have := tt_pos a y; positivity).inv fun y => by have := tt_pos a y; /-> y : Space;  this : 0 < tt al y  ⊢ √(tt al y + b) ≠ 0 -/ positivity
  obtain ⟨U,hU⟩ : ∃ U : Space → ℝ, ∀ y, uu (tt al y) = U y := ⟨_,fun _ => rfl⟩
  obtain ⟨N,hN⟩ : ∃ U : Space → ℝ, ∀ y, nn b (tt al y) = U y := ⟨_,fun _ => rfl⟩
  simp only [F2,F1,F0,Hf,BB,AA,EE,pp0,pp1,pp2,hU,hN] at u n ⊢
  --> u : ContDiff ℝ ↑⊤ fun y => U y;  n : ContDiff ℝ ↑⊤ fun y => N y  ⊢ (long)
  refine ⟨?_,?_,?_,n⟩ <;> fun_prop
lemma g2_pos (y) : 0<1+F0 0.026 (tt al y) := add_pos one_pos (F0_pos (by norm_num) (tt_pos a y))
lemma gw_cd : ContDiff ℝ (⊤:ℕ∞) (gw al) := (contDiff_const.add (F_cd a (by norm_num)).1).sqrt fun y => (g2_pos a y).ne'
lemma qr_c : Continuous fun y => qr al (tt al y) := by
  obtain ⟨a0,a1,a2,a3⟩ := F_cd a le_rfl; obtain ⟨b0,b1,b2,-⟩ := F_cd a (b := 0.026) (by norm_num)
  --> a0 : ContDiff ℝ ↑⊤ fun y => F0 0 (tt al y);  a1 : ContDiff ℝ ↑⊤ fun y => F1 0 (tt al y)
  --> a2 : ContDiff ℝ ↑⊤ fun y => F2 0 (tt al y);  a3 : ContDiff ℝ ↑⊤ fun y => nn 0 (tt al y)
  --> b0 : ContDiff ℝ ↑⊤ fun y => F0 26e-3 (tt al y);  b1 : ContDiff ℝ ↑⊤ fun y => F1 26e-3 (tt al y)
  --> b2 : ContDiff ℝ ↑⊤ fun y => F2 26e-3 (tt al y)
  have d0 := (a0.sub b0).continuous; have d1 := (a1.sub b1).continuous; have d2 := (a2.sub b2).continuous
  --> d0 : Continuous fun x => F0 0 (tt al x) - F0 26e-3 (tt al x)
  --> d1 : Continuous fun x => F1 0 (tt al x) - F1 26e-3 (tt al x)
  --> d2 : Continuous fun x => F2 0 (tt al x) - F2 26e-3 (tt al x)
  exact (((((d0.const_mul _).sub d1).div_const 2).const_mul 3).add (Continuous.mul (f := fun y => tt al y-al) (by unfold tt; /-> ⊢ Continuous fun y => ‖y‖ ^ 2 + al - al -/ fun_prop)
    ((((((d1.const_mul _).sub d2).div_const 2).const_mul 2).sub ((d0.const_mul _).div_const 2)).sub (((b1.continuous.pow 2).div (b0.continuous.const_add 1) fun y => (g2_pos a y).ne').div_const 2)))).sub ((a3.continuous.pow 5).const_mul _)
omit a in
lemma d1_tt {F F' y} (h : HasDerivAt F F' (tt al y)) (k) : d1 (fun y => F (tt al y)) k y = 2*F'*y k := by
  simpa [tt] using d1_rad (F := fun s => F (s+al)) 0 y (by rw [sub_zero]; exact h.comp_add_const _ _) k
def m1 (al : ℝ) (W φ : Space → ℝ) (y : Space) : ℝ := ((1+F0 0 (tt al y))*∑ k, d1 φ k y^2/2+φ y*F1 0 (tt al y)*∑ k, y k*d1 φ k y-3.529*3/4*al*nn 0 (tt al y)^5*φ y^2)+W y*φ y^2
def UU (al : ℝ) (W : Space → ℝ) (y : Space) : ℝ := (1+F0 0.026 (tt al y))⁻¹*(W y+qr al (tt al y))
lemma UU_pot {W} (p : Pot W) : Pot (UU al W) := (p.add (.cont (qr_c a))).mul (((F_cd a (by norm_num)).1.continuous.const_add 1).inv₀ fun y => (g2_pos a y).ne')
lemma transform {W φ} (p : Pot W) (h : Test φ) : ∫ y, e1 (UU al W) (fun y => gw al y*φ y) y ≤ ∫ y, m1 al W φ y := by
  obtain ⟨a0,a1,-,a3⟩ := F_cd a le_rfl; obtain ⟨b0,b1,-⟩ := F_cd a (b := 0.026) (by norm_num)
  --> a0 : ContDiff ℝ ↑⊤ fun y => F0 0 (tt al y);  a1 : ContDiff ℝ ↑⊤ fun y => F1 0 (tt al y)
  --> a3 : ContDiff ℝ ↑⊤ fun y => nn 0 (tt al y);  b0 : ContDiff ℝ ↑⊤ fun y => F0 26e-3 (tt al y)
  --> b1 : ContDiff ℝ ↑⊤ fun y => F1 26e-3 (tt al y)
  have sx : ContDiff ℝ (⊤:ℕ∞) fun y => Xs (tt al y) := ((contDiff_const.mul (a0.sub b0)).sub (a1.sub b1)).div_const 2
  have t1 (k : Fin 3) := (h.mul h.s).mul (g := fun y => y k) (by fun_prop)
  --> t1 : ∀ (k : Fin 3), Test fun x => x.ofLp k * (φ x * φ x)
  have z {f} (t : Test f) k : HI (d1 f k) 0 := by
    have := cd1 t.s; have := t.c
    --> this✝ : ∀ (k : Fin 3), Continuous (d1 f k);  this : Continuous f
    have i : Integrable (d1 f k) := by tint t
    have j : Integrable f := by tint t
    refine ⟨i,?_⟩
    --> ⊢ ∫ (x : Space), d1 f k x = 0
    simpa [d1] using integral_mul_fderiv_eq_neg_fderiv_mul_of_integrable (μ := volume) (f := fun _ : Space => (1:ℝ)) (g := f) (v := ee k) (by simp) (i.const_mul 1) (j.const_mul 1) (fun _ _ => differentiableAt_const _) (fun x _ => t.d x)
  have Z := HI.sum univ fun k _ => z ((t1 k).mul sx) k
  --> Z : HI (fun x => ∑ i, d1 (fun x => Xs (tt al x) * (x.ofLp i * (φ x * φ x))) i x) (∑ i, 0)
  have I : Integrable (m1 al W φ) := by
    have k (A B C : Space → ℝ) (_ : Continuous A) (_ : Continuous B) (_ : Continuous C) : Integrable fun y => (1+A y)*∑ k, d1 φ k y^2/2+φ y*B y*∑ k, y k*d1 φ k y-3.529*3/4*al*C y^5*φ y^2 := by
      have := cd1 h.s; have := h.c; /-> this✝ : ∀ (k : Fin 3), Continuous (d1 φ k);  this : Continuous φ -/ tint h
    exact (k _ _ _ a0.continuous a1.continuous a3.continuous).add (p.sq h)
  refine (integral_mono (e1_int (UU_pot a p) (h.mul (gw_cd a))) (I.add Z.i) fun y => ?_).trans_eq (by rw [integral_add' I Z.i, Z.e]; /-> ⊢ (∫ (a : Space), m1 al W φ a) + ∑ i, 0 = ∫ (y : Space), m1 al W φ y -/ simp)
  --> y : Space
  --> ⊢ e1 (UU al W) (fun x => gw al x * φ x) y ≤ (m1 al W φ + fun x => ∑ i, d1 (fun x => Xs (tt al x) * (x.ofLp i * (φ x * φ x))) i x) y
  have t := tt_pos a y; have g0 := g2_pos a y
  --> t : 0 < tt al y;  g0 : 0 < 1 + F0 26e-3 (tt al y)
  obtain ⟨f0,f1⟩ := F_der le_rfl t; obtain ⟨h0,h1⟩ := F_der (b := 0.026) (by norm_num) t
  --> f0 : HasDerivAt (F0 0) (F1 0 (tt al y)) (tt al y);  f1 : HasDerivAt (F1 0) (F2 0 (tt al y)) (tt al y)
  --> h0 : HasDerivAt (F0 26e-3) (F1 26e-3 (tt al y)) (tt al y)
  --> h1 : HasDerivAt (F1 26e-3) (F2 26e-3 (tt al y)) (tt al y)
  have dx : HasDerivAt Xs (Xd (tt al y)) (tt al y) := (((f0.sub h0).const_mul _).sub (f1.sub h1)).div_const 2
  have dg k : d1 (gw al) k y = 2*(F1 0.026 (tt al y)/(2*gw al y))*y k := d1_tt ((h0.const_add 1).sqrt g0.ne') k
  have dk k : d1 (fun y : Space => y k) k y = 1 := by
    change fderiv ℝ (EuclideanSpace.proj k : Space →L[ℝ] ℝ) y _ = _; rw [ContinuousLinearMap.fderiv]; /-> ⊢ (EuclideanSpace.proj k) (ee k) = 1 -/ simp [ee]
  have le : F0 0.026 (tt al y) ≤ F0 0 (tt al y) := by
    have : 0≤Hf (tt al y) := mul_nonneg (mul_self_nonneg _) (Real.exp_pos _).le
    unfold F0 nn; gcongr; /-> ⊢ 0 ≤ 26e-3 -/ norm_num
  have g2 : F0 0.026 (tt al y) = gw al y^2-1 := by rw [gw, Real.sq_sqrt g0.le]; /-> ⊢ F0 26e-3 (tt al y) = 1 + F0 26e-3 (tt al y) - 1 -/ ring
  have g1 : 0<gw al y := Real.sqrt_pos.2 g0
  have P := mul_nonneg (sub_nonneg.2 le) (show 0≤∑ k, (d1 φ k y+3.336*y k*φ y)^2/2 by positivity)
  --> P : 0 ≤ (F0 0 (tt al y) - F0 26e-3 (tt al y)) * ∑ k, (d1 φ k y + 3.336 * y.ofLp k * φ y) ^ 2 / 2
  refine sub_nonneg.1 (P.trans_eq ?_)
  --> ⊢ (F0 0 (tt al y) - F0 26e-3 (tt al y)) * ∑ k, (d1 φ k y + 3.336 * y.ofLp k * φ y) ^ 2 / 2 = … - e1 (UU al W) (fun x => gw al x * φ x) y
  simp only [Pi.add_apply, e1, m1, UU, qr, d1_mul ((gw_cd a).differentiable (by simp)) h.d, d1_mul (sx.differentiable (by simp)) (t1 _).d,
    fun k : Fin 3 => d1_mul (f := fun y => y k) (by fun_prop) (h.mul h.s).d, d1_mul h.d h.d, dk, dg, d1_tt dx]
  simp only [Xs, g2, add_sub_cancel, Fin.sum_univ_three, show tt al y-al = y 0^2+y 1^2+y 2^2 by simp [tt,nsq]]
  field_simp; ring
lemma F_bdd : ∃ C D, ∀ y : Space, F0 0 (tt al y) ≤ C ∧ ∀ k, (2*F1 0 (tt al y)*y k)^2 ≤ D := by
  let K := Set.Icc (0:ℝ) 1 ×ˢ Set.Icc 0 (nn 0 al) ×ˢ Set.Icc (-1:ℝ) 1
  have c : IsCompact K := isCompact_Icc.prod (isCompact_Icc.prod isCompact_Icc)
  let f := fun p : ℝ × ℝ × ℝ => 3.529*(p.1*p.1*Real.exp (0-(1-p.1)*pp0 (1-p.1)))
  have fc : Continuous f := by unfold f pp0; /-> ⊢ Continuous fun p => 3.529 * (p.1 * p.1 * rexp (0 - (1 - p.1) * (3.86 + (1 - p.1) * (-7.993 + (1 - p.1) * (8.19 + (1 - p.1) * 140.026))))) -/ fun_prop
  obtain ⟨C,hC⟩ := c.bddAbove_image (f := fun p => f p*p.2.1) (by fun_prop)
  --> C : ℝ;  hC : C ∈ upperBounds ((fun p => f p * p.2.1) '' K)
  obtain ⟨D,hD⟩ := c.bddAbove_image (f := fun p => (2*f p*p.2.2*(p.1*(2+p.1*pp1 (1-p.1))+p.2.1^2/2))^2) (Continuous.continuousOn (by unfold pp1; /-> ⊢ Continuous fun p => (2 * f p * p.2.2 * (p.1 * (2 + p.1 * (3.86 + (1 - p.1) * (2 * -7.993 + (1 - p.1) * (3 * 8.19 + (1 - p.1) * 4 * 140.026)))) + p.2.1 ^ 2 / 2)) ^ 2 -/ fun_prop))
  --> D : ℝ
  --> hD : D ∈ upperBounds ((fun p => (2 * f p * p.2.2 * (p.1 * (2 + p.1 * pp1 (1 - p.1)) + p.2.1 ^ 2 / 2)) ^ 2) '' K)
  refine ⟨C,D,fun y => ?_⟩
  --> y : Space
  have t := tt_pos a y
  --> t : 0 < tt al y
  have m (k : Fin 3) : (uu (tt al y), nn 0 (tt al y), nn 0 (tt al y)*y k) ∈ K := by
    simp only [K, Set.mem_prod, Set.mem_Icc, uu, nn, add_zero]
    --> ⊢ (0 ≤ (1 + tt al y)⁻¹ ∧ (1 + tt al y)⁻¹ ≤ 1) ∧ (0 ≤ (√(tt al y))⁻¹ ∧ (√(tt al y))⁻¹ ≤ (√al)⁻¹) ∧ -1 ≤ (√(tt al y))⁻¹ * y.ofLp k ∧ (√(tt al y))⁻¹ * y.ofLp k ≤ 1
    refine ⟨⟨by positivity, inv_le_one_of_one_le₀ (by linarith)⟩,⟨by positivity, by gcongr; simp [tt]⟩, abs_le.1 ?_⟩
    --> ⊢ |(√(tt al y))⁻¹ * y.ofLp k| ≤ 1
    rw [abs_mul, abs_of_pos (by positivity), inv_mul_le_one₀ (by positivity)]
    --> ⊢ |y.ofLp k| ≤ √(tt al y)
    exact (PiLp.norm_apply_le y k).trans (Real.le_sqrt_of_sq_le (by simp [tt,a.le]))
  exact ⟨hC ⟨_,m 0,rfl⟩, fun k => hD ⟨_,m k,by simp only [f,F1,F0,Hf,EE,AA]; generalize Real.exp _ = z; /-> k : Fin 3;  z : ℝ  ⊢ (2 * (3.529 * (uu (tt al y) * uu (tt al y) * z)) * (nn 0 (tt al y) * y.ofLp k) * (uu (tt al y) * (2 + uu (tt al y) * pp1 (1 - uu (tt al y))) + nn 0 (tt al y) ^ 2 / 2)) ^ 2 = (2 * (-(3.529 * (uu (tt al y) * uu (tt al y) * z) * nn 0 (tt al y)) * (uu (tt al y) * (2 + uu (tt al y) * pp1 (1 - uu (tt al y))) + nn 0 (tt al y) ^ 2 / 2)) * y.ofLp k) ^ 2 -/ ring⟩⟩
end
lemma Facts.g (F : Facts) : Gr := by obtain ⟨a,b,c,d,e,f⟩ := F.2.1; /-> a : xi 0 = 1;  b : et 0 = -1;  c : et 1312 = 1;  d : 1000 ≤ xi 736;  e : ∀ i < 736, xi i < xi (i + 1);  f : ∀ j < 1312, et j < et (j + 1) -/ exact ⟨a,b,c,d,e,f⟩
def Sol (c γ : ℕ → ℕ → ℝ) (B : ℝ) := ∀ w U : Space → ℝ, ContDiff ℝ (⊤:ℕ∞) w → Pot U →
  (∀ i j y X Y, In i j X Y → At y X Y → w y^2≤γ i j ∧ c i j≤3.246152*(X^2-Y^2)*U y ∧ (640≤ i → 0≤c i j)) →
  (∀ y X Y, At y X Y → 1000≤X → 0≤U y) → PB (fun φ => -∫ y, e1 U (fun y => w y*φ y) y) (B/1.274^2/2)
lemma At.j {y X Y} (h : At y X Y) : 0<X^2-Y^2 := by nlinarith [h.x,h.l,h.u]
lemma mksol (g : Gr) {c γ : ℕ → ℕ → ℝ} (γ0 : ∀ i<640, ∀ j<1312, 0<γ i j) (K L : ℕ) (Lv Ls : ℝ) (px py dx dy κ κ' aa be : ℕ → ℝ) (ex ey : ℕ → ℕ → ℝ)
    (V M MN : ℕ → ℕ → ℕ → ℝ) (Om : ℕ → ℕ → ℝ)
    (e1 : ∀ i, dx i = 1*(xi i^2-1)-px i) (e2 : ∀ i, dy i = -1*(et i^2-1)-py i)
    (e3 : κ = fun i => 2*px (i+1)/(xi (i+2)-xi i)) (e4 : κ' = fun i => 2*py (i+1)/(et (i+2)-et i))
    (e5 : ∀ m a b, MN m a b = M m a b*be b-∑ r ∈ range 6, (∑ c ∈ range (K*L), M m a c*V m r c)*V m r b)
    (hM : ∀ m z, qf (K*L) (M m) z = ∑ i ∈ range 640, ∑ j ∈ range 1312, (ar i j*(c i j+(Ls+(m:ℝ)^2*dd i j)))⁻¹*comb (K*L) (fun a i j => ex (a/L) i*ey (a%L) j) z i j^2)
    (hO : ∀ z, qf (K*L) Om z = nrm γ (comb (K*L) (fun a i j => ex (a/L) i*ey (a%L) j) z))
    (H : 0≤Lv ∧ 0≤Ls ∧ (∀ i<640+1, 0≤px i ∧ 0≤dx i) ∧ (∀ i<640, (Lv+1)*(xi (i+1)-xi i)^2 ≤ dx i+dx (i+1)+2*min (dx i) (dx (i+1))) ∧
      (∀ i<1312+1, 0≤py i ∧ 0≤dy i) ∧ (∀ i<1312, (Lv+ -1)*(et (i+1)-et i)^2 ≤ dy i+dy (i+1)+2*min (dy i) (dy (i+1))) ∧
      (psd 640 fun i j => Tm 640 κ i j+∑ k ∈ range K, aa k*ex k i*ex k j-if i=j then Ls*(xi (i+1)-xi i) else 0) ∧
      (psd 640 fun i j => (if i=j then xi (i+1)-xi i else 0)-∑ k ∈ range K, ex k i*ex k j) ∧
      ∀ k<K, psd 1312 fun i j => Tm 1312 κ' i j+∑ l ∈ range L, be (k*L+l)*ey l i*ey l j-if i=j then aa k*(et (i+1)-et i) else 0)
    (H' : (∀ i<640, ∀ j<1312, 0≤c i j+Lv) ∧ (∀ r<6, ∀ a<K*L, V 2 r a = 0) ∧ ∀ m : ℕ, m<3 → (∀ i<640, ∀ j<1312, 0<c i j+(Ls+(m:ℝ)^2*dd i j)) ∧
      psd (K*L) fun a b => (if a=b then be a else 0)-∑ r ∈ range 6, V m r a*V m r b-(be a*MN m a b-∑ r ∈ range 6, V m r a*∑ c ∈ range (K*L), V m r c*MN m c b)) :
    Sol c γ (∑ r ∈ range 6, qf (K*L) Om (V 0 r)+2*∑ r ∈ range 6, qf (K*L) Om (V 1 r)) := by
  intro w U sw pU h far
  --> w U : Space → ℝ;  sw : ContDiff ℝ (↑⊤) w;  pU : Pot U
  --> h : ∀ (i j : ℕ) (y : Space) (X Y : ℝ), In i j X Y → At y X Y → w y ^ 2 ≤ γ i j ∧ c i j ≤ 3.246152 * (X ^ 2 - Y ^ 2) * U y ∧ (640 ≤ i → 0 ≤ c i j)
  --> far : ∀ (y : Space) (X Y : ℝ), At y X Y → 1000 ≤ X → 0 ≤ U y
  --> ⊢ PB (fun φ => -∫ (y : Space), _root_.e1 U (fun y => w y * φ y) y) (… / 1.274 ^ 2 / 2)
  obtain ⟨l,-,x1,x2,y1,y2,p1,p2,p3⟩ := H; obtain ⟨c0,V2,P⟩ := H'
  --> l : 0 ≤ Lv;  x1 : ∀ i < 640 + 1, 0 ≤ px i ∧ 0 ≤ dx i
  --> x2 : ∀ i < 640, (Lv + 1) * (xi (i + 1) - xi i) ^ 2 ≤ dx i + dx (i + 1) + 2 * min (dx i) (dx (i + 1))
  --> y1 : ∀ i < 1312 + 1, 0 ≤ py i ∧ 0 ≤ dy i
  --> y2 : ∀ i < 1312, (Lv + -1) * (et (i + 1) - et i) ^ 2 ≤ dy i + dy (i + 1) + 2 * min (dy i) (dy (i + 1))
  --> p1 : psd 640 fun i j => Tm 640 κ i j + ∑ k ∈ range K, aa k * ex k i * ex k j - if i = j then Ls * (xi (i + 1) - xi i) else 0
  --> p2 : psd 640 fun i j => (if i = j then xi (i + 1) - xi i else 0) - ∑ k ∈ range K, ex k i * ex k j
  --> p3 : ∀ k < K, psd 1312 fun i j => Tm 1312 κ' i j + ∑ l ∈ range L, be (k * L + l) * ey l i * ey l j - if i = j then aa k * (et (i + 1) - et i) else 0
  --> c0 : ∀ i < 640, ∀ j < 1312, 0 ≤ c i j + Lv;  V2 : ∀ r < 6, ∀ a < K * L, V 2 r a = 0
  --> P : ∀ m < 3, (∀ i < 640, ∀ j < 1312, 0 < c i j + (Ls + ↑m ^ 2 * dd i j)) ∧ psd (K * L) fun a b => (if a = b then be a else 0) - ∑ r ∈ range 6, V m r a * V m r b - (be a * MN m a b - ∑ r ∈ range 6, V m r a * ∑ c ∈ range (K * L), V m r c * MN m c b)
  have k0 j (p : j<640-1) : 0≤κ j := by rw [e3]; /-> ⊢ 0 ≤ (fun i => 2 * px (i + 1) / (xi (i + 2) - xi i)) j -/ exact div_nonneg (by linarith [(x1 (j+1) (by omega)).1]) (sub_nonneg.2 (gmono g.x (by omega) (by omega)))
  have k1 j (p : j<1312-1) : 0≤κ' j := by rw [e4]; /-> ⊢ 0 ≤ (fun i => 2 * py (i + 1) / (et (i + 2) - et i)) j -/ exact div_nonneg (by linarith [(y1 (j+1) (by omega)).1]) (sub_nonneg.2 (gmono g.y (by omega) (by omega)))
  have i1 : In1 g.A Lv κ := by rw [e3]; /-> ⊢ In1 g.A Lv fun i => 2 * px (i + 1) / (xi (i + 2) - xi i) -/ exact in1 g.A l px dx (fun x => by simp [Gr.A, Real.sinh_sq]) e1 x1 x2
  have i2 : In1 g.B Lv κ' := by rw [e4]; /-> ⊢ In1 g.B Lv fun i => 2 * py (i + 1) / (et (i + 2) - et i) -/ exact in1 g.B l py dy (fun x => by simp [Gr.B, Real.sin_sq]) e2 y1 y2
  simp only [hO]
  --> ⊢ PB … ((∑ x ∈ range 6, nrm γ (comb (K * L) (fun a i j => ex (a / L) i * ey (a % L) j) (V 0 x)) + 2 * ∑ x ∈ range 6, nrm γ (comb (K * L) (fun a i j => ex (a / L) i * ey (a % L) j) (V 1 x))) / 1.274 ^ 2 / 2)
  refine solver g sw γ0 (fun i j y X Y a b => (h i j y X Y a b).1) pU (fun i j y X Y a b => (h i j y X Y a b).2.1) ?_ l i1 i2 k0 k1 c0
    (fun m r => comb (K*L) (fun a i j => ex (a/L) i*ey (a%L) j) (V m r)) ?_ fun m p x => ?_
  --> ⊢ ∀ (y : Space) (X Y : ℝ), At y X Y → xi 640 ≤ X → 0 ≤ U y
  · intro y X Y a b
    --> y : Space;  X Y : ℝ;  a : At y X Y;  b : xi 640 ≤ X
    rcases le_total (xi 736) X with q | q
    --> q : xi 736 ≤ X
    · exact far y X Y a (g.x1.trans q)
    --> q : X ≤ xi 736
    obtain ⟨i,u,v,s⟩ := findc xi (by norm_num) b q
    --> i : ℕ;  u : 640 ≤ i;  v : i < 736;  s : xi i ≤ X ∧ X ≤ xi (i + 1)
    obtain ⟨j,-,v',s'⟩ := findc et (by norm_num) (g.y0.trans_le a.l.le) (a.u.le.trans g.y1.ge)
    --> j : ℕ;  v' : j < 1312;  s' : et j ≤ Y ∧ Y ≤ et (j + 1)
    have := (h i j y X Y ⟨v,v',s,s'⟩ a).2
    --> this : c i j ≤ 3.246152 * (X ^ 2 - Y ^ 2) * U y ∧ (640 ≤ i → 0 ≤ c i j)
    exact nonneg_of_mul_nonneg_right ((this.2 u).trans this.1) (by linarith [a.j])
  --> ⊢ ∀ r < 6, comb (K * L) (fun a i j => ex (a / L) i * ey (a % L) j) (V 2 r) = 0
  · intro r p; funext i j; /-> r : ℕ;  p : r < 6;  i j : ℕ  ⊢ comb (K * L) (fun a i j => ex (a / L) i * ey (a % L) j) (V 2 r) i j = 0 i j -/ exact sum_eq_zero fun a q => by rw [V2 r p a (mem_range.1 q), mul_zero]
  --> m : ℕ;  p : m < 3;  x : ℕ → ℕ → ℝ
  --> ⊢ 0 ≤ Qk g.A g.B κ κ' x + Qd g.A g.B c x + ↑m ^ 2 * Qd g.A g.B dd x + ∑ r ∈ range 6, Lf g.A g.B (comb (K * L) … (V m r)) x ^ 2
  have a := spec2 (A := g.A) (B := g.B) k1 p1 p2 p3 x
  --> a : Qd g.A g.B (fun x x_1 => Ls) x ≤ Qk g.A g.B κ κ' x + ∑ a ∈ range (K * L), be a * Lf g.A g.B (fun i j => ex (a / L) i * ey (a % L) j) x ^ 2
  have b := bazley (A := g.A) (B := g.B) (P m p).1 (hM m) (e5 m) (P m p).2 x
  --> b : ∑ a ∈ range (K * L), be a * Lf g.A g.B (fun i j => ex (a / L) i * ey (a % L) j) x ^ 2 ≤ Qd g.A g.B (fun i j => c i j + (Ls + ↑m ^ 2 * dd i j)) x + ∑ r ∈ range 6, Lf g.A g.B (comb (K * L) (fun a i j => ex (a / L) i * ey (a % L) j) (V m r)) x ^ 2
  have e : Qd g.A g.B (fun i j => c i j+(Ls+(m:ℝ)^2*dd i j)) x = Qd g.A g.B c x+Qd g.A g.B (fun _ _ => Ls) x+(m:ℝ)^2*Qd g.A g.B dd x := by
    simp only [Qd, mul_sum, ← sum_add_distrib]; /-> ⊢ ∑ x_1 ∈ range g.A.n, ∑ x_2 ∈ range g.B.n, g.A.h x_1 * g.B.h x_2 * (c x_1 x_2 + (Ls + ↑m ^ 2 * dd x_1 x_2)) * x x_1 x_2 ^ 2 = ∑ x_1 ∈ range g.A.n, ∑ x_2 ∈ range g.B.n, (g.A.h x_1 * g.B.h x_2 * c x_1 x_2 * x x_1 x_2 ^ 2 + g.A.h x_1 * g.B.h x_2 * Ls * x x_1 x_2 ^ 2 + ↑m ^ 2 * (g.A.h x_1 * g.B.h x_2 * dd x_1 x_2 * x x_1 x_2 ^ 2)) -/ exact sum_congr rfl fun _ _ => sum_congr rfl fun _ _ => by ring
  --> e : Qd g.A g.B (fun i j => c i j + (Ls + ↑m ^ 2 * dd i j)) x = Qd g.A g.B c x + Qd g.A g.B (fun x x_1 => Ls) x + ↑m ^ 2 * Qd g.A g.B dd x
  linarith
lemma moments (i p m l n) : ∑ u ∈ range 8, ∑ v ∈ range 8, co l u*co n v*Mo i p m (u+v) = ∑ j ∈ range 1312, eyA l j*eyA n j/(ar i j*(cT p i j+dmA m i j)) := by
  unfold Mo eyA; generalize range 1312 = S, range 8 = T
  --> S T : Finset ℕ
  --> ⊢ ∑ u ∈ T, ∑ v ∈ T, co l u * co n v * ((∑ j ∈ S, pw (u + v) j / (cT p i j + dmA m i j)) / (xi (i + 1) - xi i)) = ∑ j ∈ S, ((∑ n ∈ T, co l n * (et (j + 1) - et j) * ((et j + et (j + 1)) / 2) ^ n) * ∑ n_1 ∈ T, co n n_1 * (et (j + 1) - et j) * ((et j + et (j + 1)) / 2) ^ n_1) / (ar i j * (cT p i j + dmA m i j))
  simp only [sum_mul_sum]; simp only [sum_div, mul_sum, sum_comm (s := S) (t := T)]
  --> ⊢ ∑ x ∈ T, ∑ x_1 ∈ T, ∑ i_1 ∈ S, co l x * co n x_1 * (pw (x + x_1) i_1 / (cT p i i_1 + dmA m i i_1) / (xi (i + 1) - xi i)) = ∑ x ∈ T, ∑ y ∈ T, ∑ x_1 ∈ S, co l x * (et (x_1 + 1) - et x_1) * ((et x_1 + et (x_1 + 1)) / 2) ^ x * (co n y * (et (x_1 + 1) - et x_1) * ((et x_1 + et (x_1 + 1)) / 2) ^ y) / (ar i x_1 * (cT p i x_1 + dmA m i x_1))
  refine sum_congr rfl fun u _ => sum_congr rfl fun v _ => sum_congr rfl fun j _ => ?_
  --> u : ℕ;  x✝² : u ∈ T;  v : ℕ;  x✝¹ : v ∈ T;  j : ℕ;  x✝ : j ∈ S
  --> ⊢ co l u * co n v * (pw (u + v) j / (cT p i j + dmA m i j) / (xi (i + 1) - xi i)) = co l u * (et (j + 1) - et j) * ((et j + et (j + 1)) / 2) ^ u * (co n v * (et (j + 1) - et j) * ((et j + et (j + 1)) / 2) ^ v) / (ar i j * (cT p i j + dmA m i j))
  rw [pw, ar, pow_add]; generalize et (j+1)-et j = h, xi (i+1)-xi i = k, cT p i j+dmA m i j = c, (et j+et (j+1))/2 = x
  --> h k c x : ℝ
  --> ⊢ co l u * co n v * (h * (x ^ u * x ^ v) / c / k) = co l u * h * x ^ u * (co n v * h * x ^ v) / (k * h * c)
  by_cases e : h = 0
  --> e : h = 0
  · simp [e]
  --> e : ¬h = 0
  · field_simp
lemma solA (F : Facts) {p} (h : p<54) : Sol (cT p) (fun _ _ => 1) (trA p 0+2*trA p 1) := by
  obtain ⟨-,-,-,-,-,-,a,b,-⟩ := id F
  --> b : ∀ p < 54, (∀ i < 640, ∀ j < 1312, 0 ≤ cT p i j + LvA) ∧ (∀ r < 6, ∀ a < 8 * 8, VVA p 2 r a = 0) ∧ ∀ m < 3, (∀ i < 640, ∀ j < 1312, 0 < cT p i j + dmA m i j) ∧ psd (8 * 8) fun a b => NNA p m a b - (beA a * MNA p m a b - ∑ r ∈ range 6, VVA p m r a * VMA p m r b)
  exact mksol F.g (fun _ _ _ _ => one_pos) 8 8 LvA LsA pxA pyA dfxA dfyA kaxA kayA aaA beA exA eyA (VVA p) (fun m a b => MMA a p m b) (MNA p) OmA
    (fun _ => rfl) (fun _ => rfl) rfl rfl (fun _ _ _ => rfl) (fun m z => by simp only [MMA, MM1A, moments]; exact gram_eq 640 1312 (8*8) 8 exA eyA (fun i j => ar i j*(cT p i j+dmA m i j)) z) (gram_eq 640 1312 (8*8) 8 exA eyA OdA) a (b p h)
lemma solB (F : Facts) : Sol cM gM (trB 0 0+2*trB 0 1) := by
  obtain ⟨-,-,-,-,-,m,-,-,a,b,-⟩ := id F
  --> b : ∀ p < 1, (∀ i < 640, ∀ j < 1312, 0 ≤ cM i j + LvB) ∧ (∀ r < 6, ∀ a < 20 * 24, VVB p 2 r a = 0) ∧ ∀ m < 3, (∀ i < 640, ∀ j < 1312, 0 < cM i j + dmB m i j) ∧ psd (20 * 24) fun a b => NNB p m a b - (beB a * MNB p m a b - ∑ r ∈ range 6, VVB p m r a * VMB p m r b)
  exact mksol F.g (fun i p j q => (m.2.2.2 i (by omega) j q).2.2.2.2) 20 24 LvB LsB pxB pyB dfxB dfyB kaxB kayB aaB beB exB eyB (VVB 0) (fun m a b => MMB a 0 m b) (MNB 0) OmB
    (fun _ => rfl) (fun _ => rfl) rfl rfl (fun _ _ _ => rfl) (fun m z => gram_eq 640 1312 (20*24) 24 exB eyB (fun i j => ar i j*(cM i j+dmB m i j)) z) (gram_eq 640 1312 (20*24) 24 exB eyB OdB) a (b 0 one_pos)
lemma At.V {y X Y} (h : At y X Y) : 3.246152*(X^2-Y^2)*Vn y = -30.576*X := by
  have : 0<X+Y := by linarith [h.x,h.l]
  have : 0<X-Y := by linarith [h.x,h.u]
  rw [Vn, h.r.1, h.r.2]; field_simp; /-> ⊢ -(3.246152 * (X ^ 2 - Y ^ 2) * 6 * (X - Y + (X + Y))) = -(X * 1.274 * (X + Y) * (X - Y) * 30.576) -/ ring
lemma At.far {y X Y} (h : At y X Y) (p : 1000≤X) : -0.01≤Vn y := by
  apply le_of_mul_le_mul_left _ h.j; /-> ⊢ (X ^ 2 - Y ^ 2) * -1e-2 ≤ (X ^ 2 - Y ^ 2) * Vn y -/ nlinarith [h.V,h.l,h.u]
lemma low_le (g : Gr) {i j y X Y} (I : In i j X Y) (h : At y X Y) {r s} (p : r≤ s) : low i j r ≤ 3.246152*(X^2-Y^2)*(Vn y+s) := by
  have := (iv_mul (I.J g) (iv_c r)).1; simp only [ml, min_self] at this
  --> this : min (jl i j * r) (jh i j * r) ≤ (X ^ 2 - Y ^ 2) * r
  unfold low; /-> ⊢ -30.576 * xi (i + 1) + 3.246152 * min (jl i j * r) (jh i j * r) ≤ 3.246152 * (X ^ 2 - Y ^ 2) * (Vn y + s) -/ linarith [h.V, I.x.2, mul_le_mul_of_nonneg_left p h.j.le]
def ss (y : Space) : ℝ := √(y 0^2+y 1^2)
lemma cyl (g : Gr) {i j y X Y} (I : In i j X Y) (h : At y X Y) : ss y≤ sh i j ∧ zl i j≤y 2 ∧ y 2≤zh i j := by
  have a := (iv_mul I.x (iv_c (et j))).1; have b := (iv_mul I.x (iv_c (et (j+1)))).2
  --> a : ml (xi i) (xi (i + 1)) (et j) (et j) ≤ X * et j
  --> b : X * et (j + 1) ≤ mh (xi i) (xi (i + 1)) (et (j + 1)) (et (j + 1))
  simp only [ml, mh, min_self, max_self] at a b
  --> a : min (xi i * et j) (xi (i + 1) * et j) ≤ X * et j
  --> b : X * et (j + 1) ≤ max (xi i * et (j + 1)) (xi (i + 1) * et (j + 1))
  obtain ⟨-,u,v,-⟩ := I.sq g
  --> u : X ^ 2 ≤ xi (i + 1) ^ 2;  v : e2l j ≤ Y ^ 2
  refine ⟨?_, by rw [h.z, zl]; nlinarith [h.x, I.y.1], by rw [h.z, zh]; /-> ⊢ 1.274 * X * Y ≤ 1.274 * max (xi i * et (j + 1)) (xi (i + 1) * et (j + 1)) -/ nlinarith [h.x, I.y.2]⟩
  --> ⊢ ss y ≤ sh i j
  rw [ss, h.s, Real.sqrt_mul (by norm_num), Real.sqrt_sq (by norm_num), sh]
  --> ⊢ 1.274 * √((X ^ 2 - 1) * (1 - Y ^ 2)) ≤ 1.274 * √((xi (i + 1) ^ 2 - 1) * (1 - e2l j))
  exact mul_le_mul_of_nonneg_left (Real.sqrt_le_sqrt (mul_le_mul (by linarith) (by linarith) (by nlinarith [h.l,h.u]) (by nlinarith [h.x]))) (by norm_num)
lemma meanf (F : Facts) {p} (h : p<54+1) : ∃ v : Space → ℝ, Continuous v ∧ (∃ C, ∀ y, v y≤C) ∧ (∀ y, -slf 63≤v y) ∧
    (∀ i j y X Y, In i j X Y → At y X Y → vl p i j≤v y) ∧ ∀ n, ∀ᵐ x : Cf (n+1), ∑ i, v (x i) ≤ Ve x+DD p := by
  obtain ⟨a,b,c,d⟩ := F.2.2.1
  --> a : ∀ k < 11, 0 < gt k ∧ gc k < 5;  b : ∀ t < 64, 0 < ts t
  --> c : ∀ i < 736, ∀ j < 1312, ∀ c < 5, max (max (ds (xi i) (et j) (cz c)) (ds (xi i) (et (j + 1)) (cz c))) (max (ds (xi (i + 1)) (et j) (cz c)) (ds (xi (i + 1)) (et (j + 1)) (cz c))) ≤ dg (db c i j)
  --> d : ∀ p < 54 + 1, ∀ k < 11, 0 ≤ sc p k
  let f := fun t (y : Space) => ∑ k ∈ range 11, sc p k*kr (ts t+gt k) (‖y-ax (cz (gc k))‖^2)-slf t
  have ne : (range 64).Nonempty := by simp
  have tp t (q : t<64) k (r : k ∈ range 11) : 0<ts t+gt k := add_pos (b t q) (a k (mem_range.1 r)).1
  have s0 k (r : k ∈ range 11) := d p h k (mem_range.1 r)
  --> s0 : ∀ k ∈ range 11, 0 ≤ sc p k
  refine ⟨fun y => (range 64).sup' ne (f · y), Continuous.finset_sup'_apply ne fun t _ => by fun_prop, ⟨(range 64).sup' ne fun t => ∑ k ∈ range 11, sc p k*kr (ts t+gt k) 0-slf t, fun y => ?_⟩, fun y => ?_, fun i j y X Y I A => ?_, fun n => ?_⟩
  --> y : Space
  --> ⊢ (fun y => (range 64).sup' ne fun x => f x y) y ≤ (range 64).sup' ne fun t => ∑ k ∈ range 11, sc p k * kr (ts t + gt k) 0 - slf t
  · exact sup'_mono_fun fun t q => sub_le_sub_right (sum_le_sum fun k r => mul_le_mul_of_nonneg_left (kr_anti (tp t (mem_range.1 q) k r) (sq_nonneg _)) (s0 k r)) _
  --> y : Space  ⊢ -slf 63 ≤ (fun y => (range 64).sup' ne fun x => f x y) y
  · refine le_sup'_of_le _ (b := 63) (by simp) ?_; rw [← zero_sub]
    --> ⊢ 0 - slf 63 ≤ f 63 y
    exact sub_le_sub_right (sum_nonneg fun k r => mul_nonneg (s0 k r) (kr_pos (tp 63 (by omega) k r) _).le) _
  --> i j : ℕ;  y : Space;  X Y : ℝ;  I : In i j X Y;  A : At y X Y
  --> ⊢ vl p i j ≤ (fun y => (range 64).sup' ne fun x => f x y) y
  · have q : ti p (i/8) (j/8)%64<64 := by omega
    refine le_sup'_of_le _ (mem_range.2 q) (sub_le_sub_right (sum_le_sum fun k r => mul_le_mul_of_nonneg_left (kr_anti (tp _ q k r) ?_) (s0 k r)) _)
    --> k : ℕ;  r : k ∈ range 11  ⊢ ‖y - ax (cz (gc k))‖ ^ 2 ≤ dg (db (gc k) i j)
    refine le_trans ?_ (c i I.p j I.q _ (a k (mem_range.1 r)).2); rw [A.dist]; generalize cz (gc k) = z
    --> z : ℝ
    --> ⊢ ds X Y z ≤ max (max (ds (xi i) (et j) z) (ds (xi i) (et (j + 1)) z)) (max (ds (xi (i + 1)) (et j) z) (ds (xi (i + 1)) (et (j + 1)) z))
    have cv {l u Y} (m : l≤Y ∧ Y≤u) X : ds X Y z ≤ max (ds X l z) (ds X u z) := by
      unfold ds; rcases le_total (1.274*Y) (X*z) with e | e
      --> e : 1.274 * Y ≤ X * z
      --> ⊢ 1.274 ^ 2 * (X ^ 2 + Y ^ 2 - 1) - 2 * 1.274 * X * Y * z + z ^ 2 ≤ max (1.274 ^ 2 * (X ^ 2 + l ^ 2 - 1) - 2 * 1.274 * X * l * z + z ^ 2) (1.274 ^ 2 * (X ^ 2 + u ^ 2 - 1) - 2 * 1.274 * X * u * z + z ^ 2)
      · exact le_max_of_le_left (by nlinarith only [e,m.1,sq_nonneg (Y-l)])
      --> e : X * z ≤ 1.274 * Y
      --> ⊢ 1.274 ^ 2 * (X ^ 2 + Y ^ 2 - 1) - 2 * 1.274 * X * Y * z + z ^ 2 ≤ max (1.274 ^ 2 * (X ^ 2 + l ^ 2 - 1) - 2 * 1.274 * X * l * z + z ^ 2) (1.274 ^ 2 * (X ^ 2 + u ^ 2 - 1) - 2 * 1.274 * X * u * z + z ^ 2)
      · exact le_max_of_le_right (by nlinarith only [e,m.2,sq_nonneg (Y-u)])
    have := cv I.x Y; simp only [show ∀ X, ds Y X z = ds X Y z from fun X => by unfold ds; ring] at this
    --> this : ds X Y z ≤ max (ds (xi i) Y z) (ds (xi (i + 1)) Y z)
    exact this.trans (max_le_max (cv I.y _) (cv I.y _))
  --> n : ℕ  ⊢ ∀ᵐ (x : Cf (n + 1)), ∑ i, (fun y => (range 64).sup' ne fun x => f x y) (x i) ≤ Ve x + DD p
  filter_upwards [ae_inj] with x hx
  --> x : Cf (n + 1);  hx : ∀ (i j : Fin (n + 1)), j ≠ i → x i ≠ x j
  --> ⊢ (∑ i, (range 64).sup' ne fun x_1 => f x_1 (x i)) ≤ Ve x + DD p
  choose t q e using fun i => exists_mem_eq_sup' ne (f · (x i))
  --> t : Fin (n + 1) → ℕ;  q : ∀ (i : Fin (n + 1)), t i ∈ range 64
  --> e : ∀ (i : Fin (n + 1)), ((range 64).sup' ne fun x_1 => f x_1 (x i)) = f (t i) (x i)
  have := onsager (m := 11) x hx (fun i => ts (t i)) (fun i => b _ (mem_range.1 (q i))) (sc p ·) (gt ·) (fun k => ax (cz (gc k))) fun k => (a k k.2).1
  --> this : ∑ i, (∑ k, sc p ↑k * kr (ts (t i) + gt ↑k) (‖x i - ax (cz (gc ↑k))‖ ^ 2) - kr (ts (t i) + ts (t i)) 0 / 2) ≤ Ve x + (∑ a, ∑ b, sc p ↑a * sc p ↑b * kr (gt ↑a + gt ↑b) (‖ax (cz (gc ↑a)) - ax (cz (gc ↑b))‖ ^ 2)) / 2
  simp only [show ∀ a b, ‖ax a-ax b‖^2 = (a-b)^2 by simp [nsq,ax]] at this
  --> this : … ≤ Ve x + (∑ x, ∑ x_1, sc p ↑x * sc p ↑x_1 * kr (gt ↑x + gt ↑x_1) ((cz (gc ↑x) - cz (gc ↑x_1)) ^ 2)) / 2
  simp only [e]; /-> ⊢ ∑ x_1, f (t x_1) (x x_1) ≤ Ve x + DD p -/ simpa only [f, DD, slf, sum_range] using this
def WW (s z d : ℝ) (y : Space) : ℝ := 1/√((ss y+s)^2+(y 2-z)^2+d)
lemma WW_c (s z) {d} (p : 0<d) : Continuous (WW s z d) := continuous_const.div (by unfold ss; fun_prop) fun _ => by positivity
lemma scr0 (F : Facts) {p} (h : p<54) {n sp} {ψ : Cf (n+1) → ℝ} (t : Test ψ) (A : Anti sp ψ) :
    ((n+1)*mu p-DD p-(trA p 0+2*trA p 1)/1.274^2)*∫ x, ψ x^2 ≤ (∫ x, en Vt ψ x)+qq p*∫ x, (∑ i, WW (sn (p/9)) (zn (9+p%9)) (dl (9+p%9)) (x i))*ψ x^2 := by
  obtain ⟨a,b,c,d,-⟩ := F.2.2.2.1
  --> a : ∀ p < 54 + 1, 1e-2 ≤ -Numerics.mu p - slf 63
  --> b : ∀ p < 54, 1 ≤ qq p ∧ ∀ i < 736 - 640, ∀ j < 1312, 0 ≤ cS p (640 + i) j;  c : ∀ k < 18, 0 < dl k
  --> d : ∀ l < 6, 0 ≤ sn l
  obtain ⟨v,vc,-,v1,v2,v3⟩ := meanf F (p := p) (by omega)
  --> v : Space → ℝ;  vc : Continuous v;  v1 : ∀ (y : Space), -slf 63 ≤ v y
  --> v2 : ∀ (i j : ℕ) (y : Space) (X Y : ℝ), In i j X Y → At y X Y → vl p i j ≤ v y
  --> v3 : ∀ (n : ℕ), ∀ᵐ (x : Cf (n + 1)), ∑ i, v (x i) ≤ Ve x + DD p
  have d0 := c (9+p%9) (by omega); have s0 := d (p/9) (by omega); have q0 : 0<qq p := one_pos.trans_le (b p h).1
  --> d0 : 0 < dl (9 + p % 9);  s0 : 0 ≤ sn (p / 9)
  have wc := WW_c (sn (p/9)) (zn (9+p%9)) d0
  --> wc : Continuous (WW (sn (p / 9)) (zn (9 + p % 9)) (dl (9 + p % 9)))
  set W := WW (sn (p/9)) (zn (9+p%9)) (dl (9+p%9))
  --> ⊢ … ≤ (∫ (x : Cf (n + 1)), en Vt ψ x) + qq p * ∫ (x : Cf (n + 1)), (∑ i, W (x i)) * ψ x ^ 2
  let u := fun y => v y-mu p+qq p*W y
  have uc : Continuous u := by fun_prop
  have P := solA F h (fun _ => 1) (fun y => Vn y+u y) contDiff_const (pVn.add (.cont uc)) (fun i j y X Y I A => ⟨by simp, low_le F.g I A (by
    --> i j : ℕ;  y : Space;  X Y : ℝ;  I : In i j X Y;  A : At y X Y
    --> ⊢ vl p i j - Numerics.mu p + qq p / √((sh i j + sn (p / 9)) ^ 2 + max (zh i j - zn (9 + p % 9)) (zn (9 + p % 9) - zl i j) ^ 2 + dl (9 + p % 9)) ≤ u y
    obtain ⟨c1,c2,c3⟩ := cyl F.g I A
    --> c1 : ss y ≤ sh i j;  c2 : zl i j ≤ y.ofLp 2;  c3 : y.ofLp 2 ≤ zh i j
    have := v2 i j y X Y I A; have : 0≤ ss y := Real.sqrt_nonneg _
    have : (y 2-zn (9+p%9))^2 ≤ max (zh i j-zn (9+p%9)) (zn (9+p%9)-zl i j)^2 := sq_le_sq' (neg_le.1 (le_max_of_le_right (by linarith))) (le_max_of_le_left (by linarith))
    simp only [u, W, WW, mul_one_div]; gcongr ?_-_+_/√((?_+_)^2+?_+_)), fun l => by
      --> i j : ℕ;  y : Space;  X Y : ℝ;  I : In i j X Y;  A : At y X Y;  l : 640 ≤ i  ⊢ 0 ≤ cT p i j
      obtain ⟨k,rfl⟩ := Nat.exists_eq_add_of_le l; /-> k : ℕ;  I : In (640 + k) j X Y;  l : 640 ≤ 640 + k  ⊢ 0 ≤ cT p (640 + k) j -/ exact (b p h).2 k (by have := I.p; omega) j I.q⟩)
    (fun y X Y A l => by have : 0≤qq p*W y := by unfold W WW; /-> y : Space;  X Y : ℝ;  A : At y X Y;  l : 1000 ≤ X  ⊢ 0 ≤ qq p * (1 / √((ss y + sn (p / 9)) ^ 2 + (y.ofLp 2 - zn (9 + p % 9)) ^ 2 + dl (9 + p % 9))) -/ positivity
                         --> y : Space;  X Y : ℝ;  A : At y X Y;  l : 1000 ≤ X  ⊢ 0 ≤ Vn y + u y
                         simp only [u]; /-> ⊢ 0 ≤ Vn y + (v y - Numerics.mu p + qq p * W y) -/ linarith [A.far l, v1 y, a p (by omega)])
  --> P : PB (fun φ => -∫ (y : Space), e1 (fun y => Vn y + u y) (fun y => 1 * φ y) y) ((trA p 0 + 2 * trA p 1) / 1.274 ^ 2 / 2)
  have := t.c; have := cdN t.s
  --> this✝ : Continuous ψ;  this : ∀ (i : Fin (n + 1)) (k : Fin 3), Continuous (dN ψ i k)
  have I i : Integrable fun x => ∑ k, dN ψ i k x^2/2+(Vn (x i)+u (x i))*ψ x^2 := Integrable.add (by tint t) (((pVi i).add (.cont (by fun_prop))).sq t)
  have L := P.lift t A _ I fun i z => by simp only [one_mul, e1, d_sy t, ins_s, le_refl]
  --> L : -(2 * ((trA p 0 + 2 * trA p 1) / 1.274 ^ 2 / 2) * ∫ (x : Cf (n + 1)), ψ x ^ 2) ≤ ∫ (x : Cf (n + 1)), ∑ i, (∑ k, dN ψ i k x ^ 2 / 2 + (Vn (x i) + u (x i)) * ψ x ^ 2)
  have j1 : Integrable fun x => (∑ i, W (x i))*ψ x^2 := by tint t
  have j2 : Integrable fun x => ψ x^2 := by tint t
  have J := ((HI.mk (en_int pVt t) rfl).add ((HI.mk j1 rfl).mul (qq p))).add ((HI.mk j2 rfl).mul (DD p-(n+1)*mu p))
  --> J : HI (fun x => en Vt ψ x + qq p * ((∑ i, W (x i)) * ψ x ^ 2) + (DD p - (↑n + 1) * Numerics.mu p) * ψ x ^ 2) (((∫ (x : Cf (n + 1)), en Vt ψ x) + qq p * ∫ (x : Cf (n + 1)), (∑ i, W (x i)) * ψ x ^ 2) + (DD p - (↑n + 1) * Numerics.mu p) * ∫ (x : Cf (n + 1)), ψ x ^ 2)
  have := (integral_mono_ae (integrable_finsetSum univ fun i _ => I i) J.i (by
    --> ⊢ (fun a => ∑ i, (∑ k, dN ψ i k a ^ 2 / 2 + (Vn (a i) + u (a i)) * ψ a ^ 2)) ≤ᵐ[volume] fun x => en Vt ψ x + qq p * ((∑ i, W (x i)) * ψ x ^ 2) + (DD p - (↑n + 1) * Numerics.mu p) * ψ x ^ 2
    filter_upwards [v3 n] with x e
    --> x : Cf (n + 1);  e : ∑ i, v (x i) ≤ Ve x + DD p
    --> ⊢ ∑ i, (∑ k, dN ψ i k x ^ 2 / 2 + (Vn (x i) + u (x i)) * ψ x ^ 2) ≤ …
    simp only [en, Vt, u, sum_add_distrib, sum_sub_distrib, ← sum_mul, ← mul_sum, sum_const, card_univ, Fintype.card_fin, nsmul_eq_mul]; push_cast
    --> ⊢ ∑ x_1, ∑ k, dN ψ x_1 k x ^ 2 / 2 + (∑ x_1, Vn (x x_1) + (∑ x_1, v (x x_1) - (↑n + 1) * Numerics.mu p + qq p * ∑ i, W (x i))) * ψ x ^ 2 ≤ ∑ i, ∑ k, dN ψ i k x ^ 2 / 2 + (∑ x_1, Vn (x x_1) + Ve x) * ψ x ^ 2 + qq p * ((∑ i, W (x i)) * ψ x ^ 2) + …
    linear_combination ψ x^2*e)).trans_eq J.e
  --> this : ∫ (x : Cf (n + 1)), ∑ i, (∑ k, dN ψ i k x ^ 2 / 2 + (Vn (x i) + u (x i)) * ψ x ^ 2) ≤ ((∫ (x : Cf (n + 1)), en Vt ψ x) + qq p * ∫ (x : Cf (n + 1)), (∑ i, W (x i)) * ψ x ^ 2) + (DD p - (↑n + 1) * Numerics.mu p) * ∫ (x : Cf (n + 1)), ψ x ^ 2
  linarith
lemma interp {x y : Space} (n : y ≠ x) {s a b d e t : ℝ} (hs : ss x≤ s) (t0 : 0≤t) (t1 : t≤1) (z : x 2 = a+t*(b-a)) (hd : (b-a)^2≤d) (he : (b-a)^2≤e) (ab : a<b) :
    (1-t)*WW s a d y+t*WW s b e y ≤ 1/‖y-x‖ := by
  have r0 := norm_sub_pos_iff.2 n; have h0 := sub_pos.2 ab; have t2 := sub_nonneg.2 t1
  --> r0 : 0 < ‖y - x‖;  h0 : 0 < b - a;  t2 : 0 ≤ 1 - t
  have R : ‖y-x‖^2 ≤ (ss y+s)^2+(y 2-x 2)^2 := by
    have q y : ss y^2 = y 0^2+y 1^2 := Real.sq_sqrt (by positivity)
    have p y : 0≤ ss y := Real.sqrt_nonneg _
    have : -(x 0*y 0+x 1*y 1) ≤ ss x*ss y := le_of_sq_le_sq (by rw [mul_pow,q,q]; linarith [sq_nonneg (x 0*y 1-x 1*y 0)]) (mul_nonneg (p x) (p y))
    simp only [nsq, PiLp.sub_apply]; /-> ⊢ (y.ofLp 0 - x.ofLp 0) ^ 2 + (y.ofLp 1 - x.ofLp 1) ^ 2 + (y.ofLp 2 - x.ofLp 2) ^ 2 ≤ … -/ nlinarith [p x,p y,q x,q y]
  unfold WW; have c0 := sq_nonneg (ss y+s); generalize (ss y+s)^2 = c at *
  --> c : ℝ;  R : ‖y - x‖ ^ 2 ≤ c + (y.ofLp 2 - x.ofLp 2) ^ 2;  c0 : 0 ≤ c
  --> ⊢ (1 - t) * (1 / √(c + (y.ofLp 2 - a) ^ 2 + d)) + t * (1 / √(c + (y.ofLp 2 - b) ^ 2 + e)) ≤ 1 / ‖y - x‖
  let P := c+(y 2-a)^2+(b-a)^2; let Q := c+(y 2-b)^2+(b-a)^2
  have P0 : 0<P := by positivity
  have Q0 : 0<Q := by positivity
  refine le_trans (b := (1-t)*(1/√P)+t*(1/√Q)) (by simp only [P,Q]; gcongr) ?_
  --> ⊢ (1 - t) * (1 / √P) + t * (1 / √Q) ≤ 1 / ‖y - x‖
  have k : ((1-t)*(1/√P)+t*(1/√Q))^2 ≤ (1-t)*(1/√P)^2+t*(1/√Q)^2 := by linear_combination t*(1-t)*sq_nonneg (1/√P-1/√Q)
  refine le_of_sq_le_sq (k.trans ?_) (by positivity)
  --> ⊢ (1 - t) * (1 / √P) ^ 2 + t * (1 / √Q) ^ 2 ≤ (1 / ‖y - x‖) ^ 2
  simp only [div_pow, one_pow, Real.sq_sqrt P0.le, Real.sq_sqrt Q0.le, mul_one_div]
  --> ⊢ (1 - t) / P + t / Q ≤ 1 / ‖y - x‖ ^ 2
  rw [div_add_div _ _ P0.ne' Q0.ne', div_le_div_iff₀ (by positivity) (by positivity)]
  --> ⊢ ((1 - t) * Q + P * t) * ‖y - x‖ ^ 2 ≤ 1 * (P * Q)
  refine (mul_le_mul_of_nonneg_left R (by positivity)).trans ?_
  --> ⊢ ((1 - t) * Q + P * t) * (c + (y.ofLp 2 - x.ofLp 2) ^ 2) ≤ 1 * (P * Q)
  have : 0 ≤ (b-a)^2*(c*(1+t*(1-t))+((2*t-1)*(y 2-x 2)+(1-t*(1-t))*(b-a))^2+t*(1-t)*(y 2-x 2)^2+(b-a)^2) := by positivity
  simp only [P,Q,z] at this ⊢; linear_combination this
lemma mirror {n sp} {Φ : Cf n → ℝ} (T : Test Φ) (A : Anti sp Φ) (s c d : ℝ) : ∃ Ψ : Cf n → ℝ, Test Ψ ∧ Anti sp Ψ ∧ ∫ z, Ψ z^2 = ∫ z, Φ z^2 ∧ ∫ z, en Vt Ψ z = ∫ z, en Vt Φ z ∧
    ∫ z, (∑ j, WW s (-c) d (z j))*Ψ z^2 = ∫ z, (∑ j, WW s c d (z j))*Φ z^2 := by
  obtain ⟨r,r0,r1,r2⟩ : ∃ r : Space ≃ₗᵢ[ℝ] Space, (∀ y, r y 0 = y 0) ∧ (∀ y, r y 1 = y 1) ∧ ∀ y, r y 2 = -y 2 :=
    ⟨LinearIsometryEquiv.piLpCongrRight 2 fun k : Fin 3 => if k=2 then LinearIsometryEquiv.neg ℝ else LinearIsometryEquiv.refl ℝ ℝ, fun _ => rfl, fun _ => rfl, fun _ => rfl⟩
  let R : Cf n ≃L[ℝ] Cf n := ContinuousLinearEquiv.piCongrRight fun _ => r.toContinuousLinearEquiv
  have Ra x i : R x i = r (x i) := rfl
  have m : MeasurePreserving R := volume_preserving_pi fun _ => r.measurePreserving
  have I {f g : Cf n → ℝ} (h : ∀ x, f x = g (R x)) : ∫ x, f x = ∫ x, g x := (icongr h).trans (m.integral_comp R.toHomeomorph.measurableEmbedding g)
  refine ⟨Φ ∘ R, ⟨T.s.comp R.contDiff, T.k.comp_homeomorph R.toHomeomorph⟩, fun i j a b x => A i j a b (R x), I fun _ => rfl, I fun x => ?_, I fun x => ?_⟩
  --> x : Cf n  ⊢ en Vt (Φ ∘ ⇑R) x = en Vt Φ (R x)
  · have a y c : ‖r y-ax c‖ = ‖y-ax (-c)‖ := by rw [← sq_eq_sq₀ (norm_nonneg _) (norm_nonneg _)]; simp [nsq,ax,r0,r1,r2]; /-> ⊢ (-y.ofLp 2 - c) ^ 2 = (y.ofLp 2 + c) ^ 2 -/ ring
    have b y : Vn (r y) = Vn y := by simp only [Vn,a,neg_neg]; /-> ⊢ -6 * (1 / ‖y - ax 1.274‖ + 1 / ‖y - ax (-1.274)‖) = -6 * (1 / ‖y - ax (-1.274)‖ + 1 / ‖y - ax 1.274‖) -/ ring
    have v : Vt (R x) = Vt x := by simp only [Vt,Ve,Ra,b,← r.map_sub,r.norm_map]
    have e i k : dN (Φ ∘ R) i k x^2 = dN Φ i k (R x)^2 := by
      have : R (Pi.single i (ee k)) = (if k=2 then -1 else 1 : ℝ) • (Pi.single i (ee k) : Cf n) := by
        funext j; rw [Ra, Pi.smul_apply]; by_cases h : j=i
        --> j : Fin n;  h : j = i  ⊢ r (Pi.single i (ee k) j) = (if k = 2 then -1 else 1) • Pi.single i (ee k) j
        · fin_cases k <;> apply ext3 <;> simp [h,r0,r1,r2,ee]
        --> j : Fin n;  h : ¬j = i  ⊢ r (Pi.single i (ee k) j) = (if k = 2 then -1 else 1) • Pi.single i (ee k) j
        · simp [h]
      rw [dN, R.comp_right_fderiv, ContinuousLinearMap.comp_apply, ContinuousLinearEquiv.coe_coe, this]; /-> ⊢ (fderiv ℝ Φ (R x)) ((if k = 2 then -1 else 1) • Pi.single i (ee k)) ^ 2 = dN Φ i k (R x) ^ 2 -/ split_ifs <;> simp [dN]
    simp only [en,e,v,Function.comp_apply]
  --> x : Cf n  ⊢ (∑ j, WW s (-c) d (x j)) * (Φ ∘ ⇑R) x ^ 2 = (∑ j, WW s c d (R x j)) * Φ (R x) ^ 2
  · simp only [WW,ss,Ra,r0,r1,r2,Function.comp_apply,show ∀ a : ℝ, (a- -c)^2 = (-a-c)^2 from fun _ => by ring]
def Scr (E : ℝ) (y : Space) (s : ℝ) := ∀ (i : Fin 10) (Φ : Cf 9 → ℝ), Test Φ → Anti (fun j => spn (i.succAbove j)) Φ →
  (E+s)*∫ z, Φ z^2 ≤ (∫ z, en Vt Φ z)+∫ z, (∑ j, 1/‖z j-y‖)*Φ z^2
lemma scr_neg {E} (L : Lower spn Vt E) (y) {s} (p : s≤0) : Scr E y s := fun i Φ t A => by
  --> ⊢ (E + s) * ∫ (z : Cf 9), Φ z ^ 2 ≤ (∫ (z : Cf 9), en Vt Φ z) + ∫ (z : Cf 9), (∑ j, 1 / ‖z j - y‖) * Φ z ^ 2
  have a : 0 ≤ ∫ z : Cf 9, (∑ j, 1/‖z j-y‖)*Φ z^2 := by positivity
  have b : 0 ≤ ∫ z, Φ z^2 := by positivity
  nlinarith [hvz L i Φ t A]
lemma scr_cell (F : Facts) {E} (L : Lower spn Vt E) {i j} (p : i<736) (q : j<1312) {y} (h : ss y≤ sh i j ∧ zl i j≤y 2 ∧ y 2≤zh i j) : Scr E y (Sc i j) := by
  obtain ⟨-,-,-,⟨-,Q,D,-,Z⟩,C,-,-,-,-,-,S,-,Sy,-⟩ := id F
  --> Q : ∀ p < 54, 1 ≤ qq p ∧ ∀ i < 736 - 640, ∀ j < 1312, 0 ≤ cS p (640 + i) j;  D : ∀ k < 18, 0 < dl k
  --> Z : ∀ k < 18 - 1, zn k < zn (k + 1) ∧ (zn (k + 1) - zn k) ^ 2 ≤ min (dl k) (dl (k + 1))
  --> C : ∀ i < 736, ∀ j < 1312, Sc i j ≤ 0 ∨ si i j < 6 ∧ sh i j ≤ sn (si i j) ∧ zn 0 ≤ zl i j ∧ zh i j ≤ zn (18 - 1) ∧ ∀ k < 18 - 1, zh i j < zn k ∨ zn (k + 1) < zl i j ∨ Sc i j ≤ min (itp (si i j) k (zl i j)) (itp (si i j) k (zh i j))
  --> S : ∀ p < 54, qq p * SH p ≤ 88.3199 + 9 * Numerics.mu p - DD p - (trA p 0 + 2 * trA p 1) / 1.274 ^ 2
  --> Sy : ∀ k < 9, zn (9 + (8 - k)) = -zn k ∧ dl (9 + (8 - k)) = dl k
  rcases C i p j q with c | ⟨l0,c1,c2,c3,c4⟩
  --> c : Sc i j ≤ 0
  · exact scr_neg L y c
  --> l0 : si i j < 6;  c1 : sh i j ≤ sn (si i j);  c2 : zn 0 ≤ zl i j;  c3 : zh i j ≤ zn (18 - 1)
  --> c4 : ∀ k < 18 - 1, zh i j < zn k ∨ zn (k + 1) < zl i j ∨ Sc i j ≤ min (itp (si i j) k (zl i j)) (itp (si i j) k (zh i j))
  generalize si i j = l at *
  --> l : ℕ;  l0 : l < 6;  c1 : sh i j ≤ sn l
  --> c4 : ∀ k < 18 - 1, zh i j < zn k ∨ zn (k + 1) < zl i j ∨ Sc i j ≤ min (itp l k (zl i j)) (itp l k (zh i j))
  obtain ⟨k,-,k0,k1,k2⟩ := findc zn (by norm_num) (c2.trans h.2.1) (h.2.2.trans c3)
  --> k : ℕ;  k0 : k < 18 - 1;  k1 : zn k ≤ y.ofLp 2;  k2 : y.ofLp 2 ≤ zn (k + 1)
  have c := le_min_iff.1 (((c4 k k0).resolve_left (by linarith [h.2.2])).resolve_left (by linarith [h.2.1]))
  --> c : Sc i j ≤ itp l k (zl i j) ∧ Sc i j ≤ itp l k (zh i j)
  obtain ⟨z1,z2⟩ := Z k k0; rw [le_min_iff] at z2; have z0 := sub_pos.2 z1
  --> z1 : zn k < zn (k + 1);  z2 : (zn (k + 1) - zn k) ^ 2 ≤ dl k ∧ (zn (k + 1) - zn k) ^ 2 ≤ dl (k + 1)
  --> z0 : 0 < zn (k + 1) - zn k
  have le : Sc i j ≤ itp l k (y 2) := by
    obtain ⟨-,u,v⟩ := h
    --> u : zl i j ≤ y.ofLp 2;  v : y.ofLp 2 ≤ zh i j
    rcases le_total 0 (SS (l*18+(k+1))-SS (l*18+k)) with e | e
    --> e : 0 ≤ SS (l * 18 + (k + 1)) - SS (l * 18 + k)
    · exact c.1.trans (add_le_add le_rfl (mul_le_mul_of_nonneg_right (by gcongr) e))
    --> e : SS (l * 18 + (k + 1)) - SS (l * 18 + k) ≤ 0
    · exact c.2.trans (add_le_add le_rfl (mul_le_mul_of_nonpos_right (by gcongr) e))
  unfold itp at le
  --> le : Sc i j ≤ SS (l * 18 + k) + (y.ofLp 2 - zn k) / (zn (k + 1) - zn k) * (SS (l * 18 + (k + 1)) - SS (l * 18 + k))
  set t := (y 2-zn k)/(zn (k+1)-zn k)
  have t0 : 0≤t := div_nonneg (by linarith) z0.le
  have t1 : t≤1 := div_le_one_of_le₀ (by linarith) z0.le
  intro m Φ T A
  --> m : Fin 10;  Φ : Cf 9 → ℝ;  T : Test Φ;  A : Anti (fun j => spn (m.succAbove j)) Φ
  --> ⊢ (E + Sc i j) * ∫ (z : Cf 9), Φ z ^ 2 ≤ (∫ (z : Cf 9), en Vt Φ z) + ∫ (z : Cf 9), (∑ j, 1 / ‖z j - y‖) * Φ z ^ 2
  have N : 0 ≤ ∫ z, Φ z^2 := by positivity
  have key k (r : k<18) : (E+SS (l*18+k))*∫ z, Φ z^2 ≤ (∫ z, en Vt Φ z)+∫ z, (∑ j, WW (sn l) (zn k) (dl k) (z j))*Φ z^2 := by
    rw [SS, show (l*18+k)/18 = l by omega, show (l*18+k)%18 = k by omega]
    --> ⊢ (E + SH (l * 9 + if k < 9 then 8 - k else k - 9)) * ∫ (z : Cf 9), Φ z ^ 2 ≤ …
    generalize hu : (if k<9 then 8-k else k-9) = u
    --> u : ℕ;  hu : (if k < 9 then 8 - k else k - 9) = u  ⊢ (E + SH (l * 9 + u)) * ∫ (z : Cf 9), Φ z ^ 2 ≤ …
    have u9 : u<9 := by split_ifs at hu <;> omega
    have p : l*9+u<54 := by omega
    obtain ⟨Ψ,T2,A2,e1,e2,e3⟩ : ∃ Ψ : Cf 9 → ℝ, Test Ψ ∧ Anti (fun j => spn (m.succAbove j)) Ψ ∧ ∫ z, Ψ z^2 = ∫ z, Φ z^2 ∧ ∫ z, en Vt Ψ z = ∫ z, en Vt Φ z ∧
        ∫ z, (∑ j, WW (sn l) (zn (9+u)) (dl (9+u)) (z j))*Ψ z^2 = ∫ z, (∑ j, WW (sn l) (zn k) (dl k) (z j))*Φ z^2 := by
      split_ifs at hu with w
      --> w : k < 9;  hu : 8 - k = u
      · rw [← hu, (Sy k w).1, (Sy k w).2]; /-> ⊢ ∃ Ψ, Test Ψ ∧ … ∧ … ∧ … ∧ ∫ (z : Cf 9), (∑ j, WW (sn l) (-zn k) (dl k) (z j)) * Ψ z ^ 2 = … -/ exact mirror T A _ _ _
      --> w : ¬k < 9;  hu : k - 9 = u
      · rw [show 9+u = k by omega]; /-> ⊢ ∃ Ψ, Test Ψ ∧ … ∧ … ∧ … ∧ ∫ (z : Cf 9), … * Ψ z ^ 2 = ∫ (z : Cf 9), (∑ j, WW (sn l) (zn k) (dl k) (z j)) * Φ z ^ 2 -/ exact ⟨Φ,T,A,rfl,rfl,rfl⟩
    have a := scr0 F p T2 A2
    --> a : ((↑8 + 1) * Numerics.mu (l * 9 + u) - DD (l * 9 + u) - (trA (l * 9 + u) 0 + 2 * trA (l * 9 + u) 1) / 1.274 ^ 2) * ∫ (x : Cf (8 + 1)), Ψ x ^ 2 ≤ (∫ (x : Cf (8 + 1)), en Vt Ψ x) + qq (l * 9 + u) * ∫ (x : Cf (8 + 1)), (∑ i, WW (sn ((l * 9 + u) / 9)) (zn (9 + (l * 9 + u) % 9)) (dl (9 + (l * 9 + u) % 9)) (x i)) * Ψ x ^ 2
    rw [show (l*9+u)/9 = l by omega, show (l*9+u)%9 = u by omega, e1, e2, e3] at a; push_cast at a
    --> a : ((8 + 1) * Numerics.mu (l * 9 + u) - DD (l * 9 + u) - …) * ∫ (z : Cf 9), Φ z ^ 2 ≤ (∫ (z : Cf 9), en Vt Φ z) + qq (l * 9 + u) * ∫ (z : Cf 9), (∑ j, WW (sn l) (zn k) (dl k) (z j)) * Φ z ^ 2
    have q := (Q _ p).1
    --> q : 1 ≤ qq (l * 9 + u)
    apply le_of_mul_le_mul_left _ (one_pos.trans_le q)
    --> ⊢ qq (l * 9 + u) * ((E + SH (l * 9 + u)) * ∫ (z : Cf 9), Φ z ^ 2) ≤ qq (l * 9 + u) * ((∫ (z : Cf 9), en Vt Φ z) + …)
    linarith only [a, mul_le_mul_of_nonneg_left (hvz L m Φ T A) (sub_nonneg.2 q), mul_le_mul_of_nonneg_left (S _ p) N, mul_le_mul_of_nonneg_left (hf_bound F L) N]
  have I k (r : k<18) : Integrable fun z => (∑ j, WW (sn l) (zn k) (dl k) (z j))*Φ z^2 := by
    have := WW_c (sn l) (zn k) (D k r)
    --> this : Continuous (WW (sn l) (zn k) (dl k))
    exact (Pot.sum fun j => .cont (this.comp (continuous_apply j))).sq T
  have J := ((HI.mk (I k (by omega)) rfl).mul (1-t)).add ((HI.mk (I (k+1) (by omega)) rfl).mul t)
  --> J : HI (fun x => (1 - t) * ((∑ j, WW (sn l) (zn k) (dl k) (x j)) * Φ x ^ 2) + t * ((∑ j, WW (sn l) (zn (k + 1)) (dl (k + 1)) (x j)) * Φ x ^ 2)) (((1 - t) * ∫ (x : Cf 9), (∑ j, WW (sn l) (zn k) (dl k) (x j)) * Φ x ^ 2) + t * ∫ (x : Cf 9), (∑ j, WW (sn l) (zn (k + 1)) (dl (k + 1)) (x j)) * Φ x ^ 2)
  have := J.e.ge.trans (integral_mono_ae J.i ((Pot.sum fun j => potN j y).sq T) (by
    --> ⊢ (fun x => (1 - t) * ((∑ j, WW (sn l) (zn k) (dl k) (x j)) * Φ x ^ 2) + t * ((∑ j, WW (sn l) (zn (k + 1)) (dl (k + 1)) (x j)) * Φ x ^ 2)) ≤ᵐ[volume] fun x => (∑ i, 1 / ‖x i - y‖) * Φ x ^ 2
    filter_upwards [ae_all_iff.2 fun j : Fin 9 => ae_c j (fun _ => y) continuous_const] with z n
    --> z : Cf 9;  n : ∀ (i : Fin 9), z i ≠ y
    --> ⊢ (1 - t) * ((∑ j, WW (sn l) (zn k) (dl k) (z j)) * Φ z ^ 2) + t * ((∑ j, WW (sn l) (zn (k + 1)) (dl (k + 1)) (z j)) * Φ z ^ 2) ≤ (∑ i, 1 / ‖z i - y‖) * Φ z ^ 2
    have := sum_le_sum (s := univ) fun j _ => interp (n j) (h.1.trans c1) t0 t1 (by simp only [t]; field_simp; ring) z2.1 z2.2 z1
    --> this : ∑ i, ((1 - t) * WW (sn l) (zn k) (dl k) (z i) + t * WW (sn l) (zn (k + 1)) (dl (k + 1)) (z i)) ≤ ∑ i, 1 / ‖z i - y‖
    simp only [sum_add_distrib, ← mul_sum] at this; /-> this : (1 - t) * ∑ i, WW (sn l) (zn k) (dl k) (z i) + t * ∑ i, … ≤ ∑ i, 1 / ‖z i - y‖ -/ linear_combination Φ z^2*this))
  --> this : ((1 - t) * ∫ (x : Cf 9), (∑ j, WW (sn l) (zn k) (dl k) (x j)) * Φ x ^ 2) + t * ∫ (x : Cf 9), (∑ j, WW (sn l) (zn (k + 1)) (dl (k + 1)) (x j)) * Φ x ^ 2 ≤ ∫ (x : Cf 9), (∑ i, 1 / ‖x i - y‖) * Φ x ^ 2
  linarith only [this, mul_le_mul_of_nonneg_left le N, mul_le_mul_of_nonneg_left (key k (by omega)) (sub_nonneg.2 t1), mul_le_mul_of_nonneg_left (key (k+1) (by omega)) t0]
lemma screen (F : Facts) {E} (L : Lower spn Vt E) : ∃ (S : Space → ℝ) (C : ℝ), Measurable S ∧ (∀ y, 0≤S y ∧ S y≤C ∧ Scr E y (S y)) ∧ ∀ i j y X Y, In i j X Y → At y X Y → Sc i j≤S y := by
  have k (s : Finset (ℕ × ℕ)) : ∃ (S : Space → ℝ) (C : ℝ), Measurable S ∧ (∀ y, 0≤S y ∧ S y≤C ∧ Scr E y (S y)) ∧ ∀ p ∈ s, ∀ y, (p.1<736 ∧ p.2<1312 ∧ ss y≤ sh p.1 p.2 ∧ zl p.1 p.2≤y 2 ∧ y 2≤zh p.1 p.2) → Sc p.1 p.2≤S y := by
    induction s using Finset.induction with
    --> ⊢ ∃ S C, Measurable S ∧ … ∧ ∀ p ∈ ∅, …
    | empty => exact ⟨fun _ => 0,0,measurable_const,fun y => ⟨le_rfl,le_rfl,scr_neg L y le_rfl⟩,by simp⟩
    | insert p s _ ih =>
      --> p : ℕ × ℕ;  a✝ : p ∉ s
      --> ih : ∃ S C, Measurable S ∧ (∀ (y : Space), 0 ≤ S y ∧ S y ≤ C ∧ Scr E y (S y)) ∧ ∀ p ∈ s, ∀ (y : Space), p.1 < 736 ∧ p.2 < 1312 ∧ ss y ≤ sh p.1 p.2 ∧ zl p.1 p.2 ≤ y.ofLp 2 ∧ y.ofLp 2 ≤ zh p.1 p.2 → Sc p.1 p.2 ≤ S y
      --> ⊢ ∃ S C, Measurable S ∧ … ∧ ∀ p_1 ∈ insert p s, ∀ (y : Space), p_1.1 < 736 ∧ p_1.2 < 1312 ∧ ss y ≤ sh p_1.1 p_1.2 ∧ zl p_1.1 p_1.2 ≤ y.ofLp 2 ∧ y.ofLp 2 ≤ zh p_1.1 p_1.2 → Sc p_1.1 p_1.2 ≤ S y
      obtain ⟨S,C,m,a,b⟩ := ih
      --> S : Space → ℝ;  C : ℝ;  m : Measurable S;  a : ∀ (y : Space), 0 ≤ S y ∧ S y ≤ C ∧ Scr E y (S y)
      --> b : ∀ p ∈ s, ∀ (y : Space), p.1 < 736 ∧ p.2 < 1312 ∧ ss y ≤ sh p.1 p.2 ∧ zl p.1 p.2 ≤ y.ofLp 2 ∧ y.ofLp 2 ≤ zh p.1 p.2 → Sc p.1 p.2 ≤ S y
      refine ⟨fun y => if (p.1<736 ∧ p.2<1312 ∧ ss y≤ sh p.1 p.2 ∧ zl p.1 p.2≤y 2 ∧ y 2≤zh p.1 p.2) ∧ S y≤Sc p.1 p.2 then Sc p.1 p.2 else S y, max C (Sc p.1 p.2), ?_, fun y => ?_, fun q r y h => ?_⟩
      --> ⊢ Measurable fun y => if (p.1 < 736 ∧ p.2 < 1312 ∧ ss y ≤ sh p.1 p.2 ∧ zl p.1 p.2 ≤ y.ofLp 2 ∧ y.ofLp 2 ≤ zh p.1 p.2) ∧ S y ≤ Sc p.1 p.2 then Sc p.1 p.2 else S y
      · refine Measurable.ite ?_ measurable_const m
        --> ⊢ MeasurableSet {a | (p.1 < 736 ∧ p.2 < 1312 ∧ ss a ≤ sh p.1 p.2 ∧ zl p.1 p.2 ≤ a.ofLp 2 ∧ a.ofLp 2 ≤ zh p.1 p.2) ∧ S a ≤ Sc p.1 p.2}
        simp only [Set.setOf_and]
        --> ⊢ MeasurableSet ({a | p.1 < 736} ∩ ({a | p.2 < 1312} ∩ ({a | ss a ≤ sh p.1 p.2} ∩ ({a | zl p.1 p.2 ≤ a.ofLp 2} ∩ {a | a.ofLp 2 ≤ zh p.1 p.2}))) ∩ {a | S a ≤ Sc p.1 p.2})
        refine .inter (.inter (.const _) (.inter (.const _) (.inter ?_ (.inter ?_ ?_)))) ?_ <;> apply measurableSet_le <;> (try unfold ss) <;> fun_prop
      --> y : Space  ⊢ (long)
      · beta_reduce; split_ifs with h
        --> h : (p.1 < 736 ∧ p.2 < 1312 ∧ ss y ≤ sh p.1 p.2 ∧ zl p.1 p.2 ≤ y.ofLp 2 ∧ y.ofLp 2 ≤ zh p.1 p.2) ∧ S y ≤ Sc p.1 p.2
        --> ⊢ 0 ≤ Sc p.1 p.2 ∧ Sc p.1 p.2 ≤ max C (Sc p.1 p.2) ∧ Scr E y (Sc p.1 p.2)
        · exact ⟨(a y).1.trans h.2, le_max_right _ _, scr_cell F L h.1.1 h.1.2.1 h.1.2.2⟩
        --> h : ¬((p.1 < 736 ∧ p.2 < 1312 ∧ ss y ≤ sh p.1 p.2 ∧ zl p.1 p.2 ≤ y.ofLp 2 ∧ y.ofLp 2 ≤ zh p.1 p.2) ∧ S y ≤ Sc p.1 p.2)
        --> ⊢ 0 ≤ S y ∧ S y ≤ max C (Sc p.1 p.2) ∧ Scr E y (S y)
        · exact ⟨(a y).1, le_max_of_le_left (a y).2.1, (a y).2.2⟩
      --> q : ℕ × ℕ;  r : q ∈ insert p s;  y : Space
      --> h : q.1 < 736 ∧ q.2 < 1312 ∧ ss y ≤ sh q.1 q.2 ∧ zl q.1 q.2 ≤ y.ofLp 2 ∧ y.ofLp 2 ≤ zh q.1 q.2
      --> ⊢ Sc q.1 q.2 ≤ (fun y => if (p.1 < 736 ∧ p.2 < 1312 ∧ ss y ≤ sh p.1 p.2 ∧ zl p.1 p.2 ≤ y.ofLp 2 ∧ y.ofLp 2 ≤ zh p.1 p.2) ∧ S y ≤ Sc p.1 p.2 then Sc p.1 p.2 else S y) y
      · beta_reduce; rcases mem_insert.1 r with rfl | r <;> split_ifs with e
        --> a✝ : q ∉ s;  r : q ∈ insert q s
        --> e : (q.1 < 736 ∧ q.2 < 1312 ∧ ss y ≤ sh q.1 q.2 ∧ zl q.1 q.2 ≤ y.ofLp 2 ∧ y.ofLp 2 ≤ zh q.1 q.2) ∧ S y ≤ Sc q.1 q.2
        --> ⊢ Sc q.1 q.2 ≤ Sc q.1 q.2
        exacts [le_rfl, le_of_not_ge fun c => e ⟨h,c⟩, (b q r y h).trans e.2, b q r y h]
  obtain ⟨S,C,m,a,b⟩ := k (range 736 ×ˢ range 1312)
  --> S : Space → ℝ;  C : ℝ;  m : Measurable S;  a : ∀ (y : Space), 0 ≤ S y ∧ S y ≤ C ∧ Scr E y (S y)
  --> b : ∀ p ∈ range 736 ×ˢ range 1312, ∀ (y : Space), p.1 < 736 ∧ p.2 < 1312 ∧ ss y ≤ sh p.1 p.2 ∧ zl p.1 p.2 ≤ y.ofLp 2 ∧ y.ofLp 2 ≤ zh p.1 p.2 → Sc p.1 p.2 ≤ S y
  exact ⟨S,C,m,a,fun i j y X Y I A => b (i,j) (mk_mem_product (mem_range.2 I.p) (mem_range.2 I.q)) y ⟨I.p,I.q,cyl F.g I A⟩⟩
open scoped Real
lemma mainPB (F : Facts) {al} (a : 0<al) (a1 : al≤0.000000000001) {v S : Space → ℝ} (pv : Continuous v) (pS : Pot S) (v0 : ∀ y, -slf 63≤v y) (S0 : ∀ y, 0≤S y)
    (v1 : ∀ i j y X Y, In i j X Y → At y X Y → vl 54 i j≤v y) (S1 : ∀ i j y X Y, In i j X Y → At y X Y → Sc i j≤S y) :
    PB (fun φ => -∫ y, m1 al (fun y => Vn y+(v y-mu 54)+F0 0 (tt al y)*(Vn y+S y)) φ y) ((trB 0 0+2*trB 0 1)/1.274^2/2) := by
  obtain ⟨Q,f1,f2,C⟩ := F.2.2.2.2.2.1
  --> Q : ∀ k < 65536, -100 ≤ Q1L k ∧ (0 ≤ Q1L k ∨ 100 ≤ k);  f1 : 1 ≤ -Numerics.mu 54 - slf 63
  --> f2 : 0 ≤ 0.9 * wL (65536 - 1) - 1e-2 * wfH (65536 - 1) + wqL (65536 - 1)
  --> C : ∀ i < 736, ∀ j < 1312, wL (b0 i j) ≤ ww (1.274 ^ 2 * (xi i ^ 2 + e2l j - 1)) ∧ ww (1.274 ^ 2 * (xi (i + 1) ^ 2 + e2h j - 1) + 1e-12) < wL (b0 i j + bn i j) ∧ (∀ k < bn i j, g2H (b0 i j + k) ≤ gM i j ∧ mh (wgL (b0 i j + k)) (wgH (b0 i j + k)) (cM i j) (cM i j) ≤ lhs i j (b0 i j + k) (aM i j) (bM i j)) ∧ (i < 640 ∨ 0 ≤ cM i j) ∧ 0 < gM i j
  have p : Pot fun y => Vn y+(v y-mu 54)+F0 0 (tt al y)*(Vn y+S y) := (pVn.add (.cont (by fun_prop))).add ((pVn.add pS).mul (F_cd a le_rfl).1.continuous)
  have te {y X Y} (A : At y X Y) : tt al y = 1.274^2*(X^2+Y^2-1)+al := by rw [tt,nsq,A.s,A.z]; /-> ⊢ 1.274 ^ 2 * ((X ^ 2 - 1) * (1 - Y ^ 2)) + (1.274 * X * Y) ^ 2 + al = 1.274 ^ 2 * (X ^ 2 + Y ^ 2 - 1) + al -/ ring
  have wl y : ww (tt al y)<1 := by
    have := tt_pos a y; rw [ww, Real.sqrt_lt' one_pos, one_pow, div_lt_one (by positivity)]; /-> this : 0 < tt al y  ⊢ tt al y < 1 + tt al y -/ linarith
  refine (solB F (gw al) _ (gw_cd a) (UU_pot a p) (fun i j y X Y I A => ?_) (fun y X Y A l => ?_)).mono fun φ h => neg_le_neg (transform a p h)
  --> i j : ℕ;  y : Space;  X Y : ℝ;  I : In i j X Y;  A : At y X Y
  --> ⊢ gw al y ^ 2 ≤ gM i j ∧ cM i j ≤ 3.246152 * (X ^ 2 - Y ^ 2) * UU al … y ∧ (640 ≤ i → 0 ≤ cM i j)
  · obtain ⟨c1,c2,c3,c4,-⟩ := C i I.p j I.q
    --> c1 : wL (b0 i j) ≤ ww (1.274 ^ 2 * (xi i ^ 2 + e2l j - 1))
    --> c2 : ww (1.274 ^ 2 * (xi (i + 1) ^ 2 + e2h j - 1) + 1e-12) < wL (b0 i j + bn i j)
    --> c3 : ∀ k < bn i j, g2H (b0 i j + k) ≤ gM i j ∧ mh (wgL (b0 i j + k)) (wgH (b0 i j + k)) (cM i j) (cM i j) ≤ lhs i j (b0 i j + k) (aM i j) (bM i j)
    --> c4 : i < 640 ∨ 0 ≤ cM i j
    have t := tt_pos a y; have g0 := g2_pos a y
    --> t : 0 < tt al y;  g0 : 0 < 1 + F0 26e-3 (tt al y)
    obtain ⟨s1,s2,s3,s4⟩ := I.sq F.g
    --> s1 : xi i ^ 2 ≤ X ^ 2;  s2 : X ^ 2 ≤ xi (i + 1) ^ 2;  s3 : e2l j ≤ Y ^ 2;  s4 : Y ^ 2 ≤ e2h j
    have mono {s t : ℝ} (p : 0≤ s) (q : s≤t) : ww s≤ww t := Real.sqrt_le_sqrt (by rw [div_le_div_iff₀] <;> linarith)
    have lo := c1.trans (mono (t := tt al y) (by nlinarith only [F.g.xb I.p.le, show 0≤e2l j from sq_nonneg _]) (by rw [te A]; /-> ⊢ 1.274 ^ 2 * (xi i ^ 2 + e2l j - 1) ≤ 1.274 ^ 2 * (X ^ 2 + Y ^ 2 - 1) + al -/ linarith))
    --> lo : wL (b0 i j) ≤ ww (tt al y)
    have hi := (mono t.le (by rw [te A]; linarith)).trans_lt c2
    --> hi : ww (tt al y) < wL (b0 i j + bn i j)
    have w0 := (ww_b t).1
    --> w0 : 0 < ww (tt al y)
    obtain ⟨k,k1,k2⟩ : ∃ k : ℕ, k≤ww (tt al y)*65536 ∧ ww (tt al y)*65536<k+1 := ⟨_,Nat.floor_le (by positivity),Nat.lt_floor_add_one _⟩
    unfold wL at lo hi
    --> lo : ↑(b0 i j) / 65536 ≤ ww (tt al y);  hi : ww (tt al y) < ↑(b0 i j + bn i j) / 65536
    have n1 : b0 i j<k+1 := (Nat.cast_lt (α := ℝ)).1 (by push_cast; /-> ⊢ ↑(b0 i j) < ↑k + 1 -/ linarith)
    have n2 : k<b0 i j+bn i j := (Nat.cast_lt (α := ℝ)).1 (by linarith)
    have n3 : k<65536 := (Nat.cast_lt (α := ℝ)).1 (by push_cast; /-> ⊢ ↑k < 65536 -/ linarith [wl y])
    have B : Bin k (ww (tt al y)) al := ⟨⟨by unfold wL; linarith, by unfold wH; push_cast; linarith⟩,a.le,a1⟩
    have c := c3 (k-b0 i j) (by omega); rw [show b0 i j+(k-b0 i j) = k by omega] at c
    --> c : g2H k ≤ gM i j ∧ mh (wgL k) (wgH k) (cM i j) (cM i j) ≤ lhs i j k (aM i j) (bM i j)
    obtain ⟨r1,r2,r3⟩ := radial t B (Q k n3)
    --> r1 : rg2 (ww (tt al y)) al = 1 + F0 26e-3 (tt al y)
    --> r2 : rwf (ww (tt al y)) al = ww (tt al y) * F0 0 (tt al y)
    --> r3 : rwq (ww (tt al y)) al ≤ ww (tt al y) * qr al (tt al y)
    refine ⟨by rw [gw, Real.sq_sqrt g0.le, ← r1]; exact (mg2 B).2.trans c.1, ?_, fun l => c4.resolve_left (by omega)⟩
    --> ⊢ cM i j ≤ 3.246152 * (X ^ 2 - Y ^ 2) * UU al (fun y => Vn y + (v y - Numerics.mu 54) + F0 0 (tt al y) * (Vn y + S y)) y
    have u1 := (iv_mul (mwg B) (iv_c (cM i j))).2.trans c.2
    --> u1 : rwg (ww (tt al y)) al * cM i j ≤ lhs i j k (aM i j) (bM i j)
    have u2 := (iv_mul (mw B) (iv_c (aM i j))).1
    --> u2 : ml (wL k) (wH k) (aM i j) (aM i j) ≤ ww (tt al y) * aM i j
    have u3 := (iv_mul (mwf B) (iv_c (bM i j))).1
    --> u3 : ml (wfL k) (wfH k) (bM i j) (bM i j) ≤ rwf (ww (tt al y)) al * bM i j
    have u4 := (iv_mul (I.J F.g) (mwq B)).1
    --> u4 : ml (jl i j) (jh i j) (wqL k) (wqH k) ≤ (X ^ 2 - Y ^ 2) * rwq (ww (tt al y)) al
    have l1 : aM i j ≤ _ := low_le F.g I A (sub_le_sub_right (v1 i j y X Y I A) (mu 54))
    --> l1 : aM i j ≤ 3.246152 * (X ^ 2 - Y ^ 2) * (Vn y + (v y - Numerics.mu 54))
    have l2 : bM i j ≤ _ := low_le F.g I A (S1 i j y X Y I A)
    --> l2 : bM i j ≤ 3.246152 * (X ^ 2 - Y ^ 2) * (Vn y + S y)
    rw [rwg, r1, Numerics.lhs] at u1; rw [r2] at u3
    --> u1 : ww (tt al y) * (1 + F0 26e-3 (tt al y)) * cM i j ≤ ml (wL k) (wH k) (aM i j) (aM i j) + ml (wfL k) (wfH k) (bM i j) (bM i j) + 3.246152 * ml (jl i j) (jh i j) (wqL k) (wqH k)
    --> u3 : ml (wfL k) (wfH k) (bM i j) (bM i j) ≤ ww (tt al y) * F0 0 (tt al y) * bM i j
    rw [UU, mul_left_comm, le_inv_mul_iff₀ g0]; apply le_of_mul_le_mul_left _ w0
    --> ⊢ ww (tt al y) * ((1 + F0 26e-3 (tt al y)) * cM i j) ≤ ww (tt al y) * (3.246152 * (X ^ 2 - Y ^ 2) * (… + qr al (tt al y)))
    linarith only [u1,u2,u3,u4,mul_le_mul_of_nonneg_left l1 w0.le, mul_le_mul_of_nonneg_left l2 (mul_pos w0 (F0_pos le_rfl t)).le, mul_le_mul_of_nonneg_left r3 A.j.le]
  --> y : Space;  X Y : ℝ;  A : At y X Y;  l : 1000 ≤ X
  --> ⊢ 0 ≤ UU al (fun y => Vn y + (v y - Numerics.mu 54) + F0 0 (tt al y) * (Vn y + S y)) y
  have t := tt_pos a y; obtain ⟨w0,w1,-⟩ := ww_b t
  --> t : 0 < tt al y;  w0 : 0 < ww (tt al y);  w1 : ww (tt al y) ≤ 1
  have : 1000000≤tt al y := by rw [te A]; /-> ⊢ 1000000 ≤ 1.274 ^ 2 * (X ^ 2 + Y ^ 2 - 1) + al -/ nlinarith only [l,a,sq_nonneg Y]
  have B : Bin (65536-1) (ww (tt al y)) al := ⟨⟨Real.le_sqrt_of_sq_le (by rw [le_div_iff₀ (by positivity)]; norm_num [wL]; linarith), w1.trans (by norm_num [wH])⟩,a.le,a1⟩
  obtain ⟨-,r2,r3⟩ := radial t B (Q _ (by norm_num))
  --> r2 : rwf (ww (tt al y)) al = ww (tt al y) * F0 0 (tt al y)
  --> r3 : rwq (ww (tt al y)) al ≤ ww (tt al y) * qr al (tt al y)
  refine mul_nonneg (inv_pos.2 (g2_pos a y)).le (nonneg_of_mul_nonneg_right ?_ w0)
  --> ⊢ 0 ≤ ww (tt al y) * (… y + qr al (tt al y))
  have l1 : 0.9≤Vn y+(v y-mu 54) := by linarith [A.far l, v0 y]
  have l2 : -0.01≤Vn y+S y := by linarith [A.far l, S0 y]
  linarith only [f2,r2,r3,B.1.1,(mwf B).2,(mwq B).1,mul_le_mul_of_nonneg_left l1 w0.le, mul_le_mul_of_nonneg_left l2 (mul_pos w0 (F0_pos le_rfl t)).le]
lemma dens (F : Facts) {E} (L : Lower spn Vt E) {al} (a : 0<al) (a1 : al≤0.000000000001) :
    ∃ ε > 0, ∀ ψ, Test ψ → Anti spn ψ → ∫ x, ψ x^2 = 1 → ∫ x, en Vt ψ x ≤ E+ε → ∫ x, (∑ i, 3.529*3/4*al*nn 0 (tt al (x i))^5)*ψ x^2 ≤ 3.648811*(π*3.529) := by
  obtain ⟨v,vc,-,v0,v1,v2⟩ := meanf F (p := 54) (by omega)
  --> v : Space → ℝ;  vc : Continuous v;  v0 : ∀ (y : Space), -slf 63 ≤ v y
  --> v1 : ∀ (i j : ℕ) (y : Space) (X Y : ℝ), In i j X Y → At y X Y → vl 54 i j ≤ v y
  --> v2 : ∀ (n : ℕ), ∀ᵐ (x : Cf (n + 1)), ∑ i, v (x i) ≤ Ve x + DD 54
  obtain ⟨S,C,Sm,S0,S1⟩ := screen F L
  --> S : Space → ℝ;  C : ℝ;  Sm : Measurable S;  S0 : ∀ (y : Space), 0 ≤ S y ∧ S y ≤ C ∧ Scr E y (S y)
  --> S1 : ∀ (i j : ℕ) (y : Space) (X Y : ℝ), In i j X Y → At y X Y → Sc i j ≤ S y
  have Sb y : |S y|≤C := (abs_of_nonneg (S0 y).1).trans_le (S0 y).2.1
  have P := mainPB F a a1 vc (.bdd Sm Sb) v0 (fun y => (S0 y).1) v1 S1
  --> P : PB (fun φ => -∫ (y : Space), m1 al (fun y => Vn y + (v y - Numerics.mu 54) + F0 0 (tt al y) * (Vn y + S y)) φ y) ((trB 0 0 + 2 * trB 0 1) / 1.274 ^ 2 / 2)
  have fin := F.2.2.2.2.2.2.2.2.2.2.2.1; rw [div_lt_iff₀ (by positivity)] at fin
  --> fin : -88.3199 + DD 54 - 10 * Numerics.mu 54 + (trB 0 0 + 2 * trB 0 1) / 1.274 ^ 2 < 3.648811 * (π * 3.529)
  obtain ⟨fs,f1,-,f3⟩ := F_cd a le_rfl
  --> fs : ContDiff ℝ ↑⊤ fun y => F0 0 (tt al y);  f1 : ContDiff ℝ ↑⊤ fun y => F1 0 (tt al y)
  --> f3 : ContDiff ℝ ↑⊤ fun y => nn 0 (tt al y)
  obtain ⟨C1,C2,bd⟩ := F_bdd a
  --> C1 C2 : ℝ
  --> bd : ∀ (y : Space), F0 0 (tt al y) ≤ C1 ∧ ∀ (k : Fin 3), (2 * F1 0 (tt al y) * y.ofLp k) ^ 2 ≤ C2
  have df y := d1_tt (F_der le_rfl (tt_pos a y)).1
  --> df : ∀ (y : Space) (k : Fin 3), d1 (fun y => F0 0 (tt al y)) k y = 2 * F1 0 (tt al y) * y.ofLp k
  have f0 y := F0_pos le_rfl (tt_pos a y)
  --> f0 : ∀ (y : Space), 0 < F0 0 (tt al y)
  obtain ⟨f,ef⟩ : ∃ f : Space → ℝ, ∀ y, F0 0 (tt al y) = f y := ⟨_,fun _ => rfl⟩
  obtain ⟨g,eg⟩ : ∃ f : Space → ℝ, ∀ y, F1 0 (tt al y) = f y := ⟨_,fun _ => rfl⟩
  obtain ⟨s,sc,es⟩ : ∃ f : Space → ℝ, Continuous f ∧ ∀ y, 3.529*3/4*al*nn 0 (tt al y)^5 = f y := ⟨_,(f3.continuous.pow 5).const_mul _,fun _ => rfl⟩
  simp only [m1,ef,eg,es] at P fs f1 bd df f0 ⊢
  --> P : PB (fun φ => -∫ (y : Space), (1 + f y) * ∑ k, d1 φ k y ^ 2 / 2 + φ y * g y * ∑ x, y.ofLp x * d1 φ x y - s y * φ y ^ 2 + (Vn y + (v y - Numerics.mu 54) + f y * (Vn y + S y)) * φ y ^ 2) …
  --> fs : ContDiff ℝ ↑⊤ fun y => f y;  f1 : ContDiff ℝ ↑⊤ fun y => g y
  --> bd : ∀ (y : Space), f y ≤ C1 ∧ ∀ (k : Fin 3), (2 * g y * y.ofLp k) ^ 2 ≤ C2
  --> df : ∀ (y : Space) (k : Fin 3), d1 (fun y => f y) k y = 2 * g y * y.ofLp k
  --> f0 : ∀ (y : Space), 0 < f y
  --> ⊢ ∃ ε > 0, ∀ (ψ : Cf 10 → ℝ), Test ψ → Anti spn ψ → ∫ (x : Cf 10), ψ x ^ 2 = 1 → ∫ (x : Cf 10), en Vt ψ x ≤ E + ε → ∫ (x : Cf 10), (∑ x_1, s (x x_1)) * ψ x ^ 2 ≤ 3.648811 * (π * 3.529)
  have fc : Continuous f := fs.continuous
  have gc : Continuous g := f1.continuous
  have dF (i : Fin 10) k (x : Cf 10) : dN (fun x => ∑ i, f (x i)) i k x = 2*g (x i)*x i k := by
    have := (HasFDerivAt.fun_sum (u := univ) fun (j : Fin 10) _ => (fs.differentiable (by simp) (x j)).hasFDerivAt.comp x (hasFDerivAt_apply (𝕜 := ℝ) j x)).fderiv
    --> this : fderiv ℝ (fun y => ∑ i, ((fun y => f y) ∘ fun f => f i) y) x = ∑ i, fderiv ℝ (fun y => f y) (x i) ∘SL ContinuousLinearMap.proj i
    simp only [Function.comp_def] at this
    --> this : fderiv ℝ (fun y => ∑ x, f (y x)) x = ∑ i, fderiv ℝ (fun y => f y) (x i) ∘SL ContinuousLinearMap.proj i
    rw [← df, dN, this, ContinuousLinearMap.sum_apply, Fintype.sum_eq_single i (by simp +contextual)]; /-> ⊢ (fderiv ℝ (fun y => f y) (x i) ∘SL ContinuousLinearMap.proj i) (Pi.single i (ee k)) = d1 (fun y => f y) k (x i) -/ simp [d1]
  obtain ⟨ε,e0,H⟩ := nearmin L (F := fun x => ∑ i, f (x i)) (ContDiff.sum fun i _ => fs.comp (by fun_prop)) (fun i j x => Equiv.sum_comp (Equiv.swap i j) fun i => f (x i))
    (fun x => sum_le_sum fun i _ => (bd (x i)).1) (D := ∑ i : Fin 10, ∑ k : Fin 3, C2) (fun x => sum_le_sum fun i _ => sum_le_sum fun k _ => by rw [dF]; exact (bd _).2 k) (div_pos (sub_pos.2 fin) three_pos)
  --> ε : ℝ;  e0 : ε > 0
  --> H : ∀ (ψ : Cf 10 → ℝ), Test ψ → Anti spn ψ → ∫ (x : Cf 10), ψ x ^ 2 = 1 → ∫ (x : Cf 10), en Vt ψ x ≤ E + ε → ∫ (x : Cf 10), (∑ i, f (x i)) * (en Vt ψ x - E * ψ x ^ 2) + ψ x / 2 * ∑ i, ∑ k, dN (fun x => ∑ i, f (x i)) i k x * dN ψ i k x ≤ 2 * ((3.648811 * (π * 3.529) - (-88.3199 + DD 54 - 10 * Numerics.mu 54 + (trB 0 0 + 2 * trB 0 1) / 1.274 ^ 2)) / 3)
  refine ⟨min ε _, lt_min e0 (div_pos (sub_pos.2 fin) three_pos), fun ψ t A N e => ?_⟩
  --> ψ : Cf 10 → ℝ;  t : Test ψ;  A : Anti spn ψ;  N : ∫ (x : Cf 10), ψ x ^ 2 = 1
  --> e : ∫ (x : Cf 10), en Vt ψ x ≤ E + min ε ((3.648811 * (π * 3.529) - (-88.3199 + DD 54 - 10 * Numerics.mu 54 + (trB 0 0 + 2 * trB 0 1) / 1.274 ^ 2)) / 3)
  have H1 := H ψ t A N (e.trans (add_le_add le_rfl (min_le_left _ _)))
  --> H1 : ∫ (x : Cf 10), (∑ i, f (x i)) * (en Vt ψ x - E * ψ x ^ 2) + ψ x / 2 * ∑ i, ∑ k, dN (fun x => ∑ i, f (x i)) i k x * dN ψ i k x ≤ 2 * ((3.648811 * (π * 3.529) - (-88.3199 + DD 54 - 10 * Numerics.mu 54 + (trB 0 0 + 2 * trB 0 1) / 1.274 ^ 2)) / 3)
  have H2 := e.trans (add_le_add le_rfl (min_le_right _ _))
  --> H2 : ∫ (x : Cf 10), en Vt ψ x ≤ E + (3.648811 * (π * 3.529) - (-88.3199 + DD 54 - 10 * Numerics.mu 54 + (trB 0 0 + 2 * trB 0 1) / 1.274 ^ 2)) / 3
  have := t.c; have := cdN t.s
  --> this✝ : Continuous ψ;  this : ∀ (i : Fin 10) (k : Fin 3), Continuous (dN ψ i k)
  have pS (i : Fin 10) : Pot fun x : Cf 10 => f (x i)*(Vn (x i)+S (x i)) := ((pVi i).add (.bdd (Sm.comp (measurable_pi_apply i)) fun x => Sb (x i))).mul (by fun_prop)
  let M := fun i (x : Cf 10) => ((1+f (x i))*∑ k, dN ψ i k x^2/2+ψ x*g (x i)*∑ k, x i k*dN ψ i k x-s (x i)*ψ x^2)+(Vn (x i)+(v (x i)-mu 54)+f (x i)*(Vn (x i)+S (x i)))*ψ x^2
  have iM i : Integrable (M i) := Integrable.fun_add (by tint t) ((((pVi i).add (.cont (by fun_prop))).add (pS i)).sq t)
  have H3 := P.lift t A M iM fun i z => by simp only [M, d_sy t, ins_s, le_refl]
  --> H3 : -(2 * ((trB 0 0 + 2 * trB 0 1) / 1.274 ^ 2 / 2) * ∫ (x : Cf (9 + 1)), ψ x ^ 2) ≤ ∫ (x : Cf (9 + 1)), ∑ i, M i x
  let R := fun i (x : Cf 10) => f (x i)*(en Vt ψ x-E*ψ x^2)-f (x i)*∑ k, dN ψ i k x^2/2-f (x i)*(Vn (x i)+S (x i))*ψ x^2
  have iR i : Integrable (R i) := ((en_mint pVt t (F := fun x => f (x i)) (by fun_prop) E).sub (g := fun x => f (x i)*∑ k, dN ψ i k x^2/2) (by tint t)).sub ((pS i).sq t)
  have H4 : 0≤∑ i, ∫ x, R i x := sum_nonneg fun i _ => by
    --> i : Fin 10;  x✝ : i ∈ univ  ⊢ 0 ≤ ∫ (x : Cf 10), R i x
    rw [fuby i (iR i)]; refine integral_nonneg fun y => ?_
    --> y : Space  ⊢ 0 y ≤ ∫ (z : Cf 9), R i (ins i y z)
    have T := t.sz i y
    --> T : Test fun z => ψ (ins i y z)
    have J := ((((HI.mk (en_int pVt T) rfl).add (HI.mk ((Pot.sum fun j => potN j y).sq T) rfl)).add ((HI.mk (T.int (F := fun z => ψ (ins i y z)^2) (T.c.pow 2) fun _ a _ => by simp [a]) rfl).mul (-(E+S y)))).mul (f y)).cg
      (g := fun z => R i (ins i y z)) (fun z => by simp only [R, en_ins t, ins_s]; ring) rfl
    --> J : HI (fun z => R i (ins i y z)) (f y * (((∫ (x : Cf 9), en Vt (fun z => ψ (ins i y z)) x) + ∫ (x : Cf 9), (∑ i, 1 / ‖x i - y‖) * ψ (ins i y x) ^ 2) + -(E + S y) * ∫ (x : Cf 9), ψ (ins i y x) ^ 2))
    exact (mul_nonneg (f0 y).le (by linarith only [(S0 y).2.2 i _ T (A.sz i y)])).trans J.e.ge
  have j1 : Integrable fun x => (∑ i, f (x i))*(en Vt ψ x-E*ψ x^2)+ψ x/2*∑ i, ∑ k, 2*g (x i)*x i k*dN ψ i k x := (en_mint pVt t (by fun_prop) E).fun_add (by tint t)
  have j2 : Integrable fun x => (∑ i, s (x i))*ψ x^2 := by tint t
  have j3 : Integrable fun x => ψ x^2 := by tint t
  have J1 := ((HI.mk (integrable_finsetSum univ fun i _ => iM i) rfl).add (HI.sum univ fun i _ => HI.mk (iR i) rfl)).add (HI.mk j2 rfl)
  --> J1 : HI (fun x => ∑ i, M i x + ∑ i, R i x + (∑ i, s (x i)) * ψ x ^ 2) (((∫ (x : Cf 10), ∑ i, M i x) + ∑ i, ∫ (x : Cf 10), R i x) + ∫ (x : Cf 10), (∑ i, s (x i)) * ψ x ^ 2)
  have J2 := ((HI.mk j1 rfl).add (HI.mk (en_int pVt t) rfl)).add ((HI.mk j3 N).mul (DD 54-10*mu 54))
  --> J2 : HI (fun x => (∑ i, f (x i)) * (en Vt ψ x - E * ψ x ^ 2) + ψ x / 2 * ∑ i, ∑ k, 2 * g (x i) * (x i).ofLp k * dN ψ i k x + en Vt ψ x + (DD 54 - 10 * Numerics.mu 54) * ψ x ^ 2) (((∫ (x : Cf 10), (∑ i, f (x i)) * (en Vt ψ x - E * ψ x ^ 2) + ψ x / 2 * ∑ i, ∑ k, 2 * g (x i) * (x i).ofLp k * dN ψ i k x) + ∫ (x : Cf 10), en Vt ψ x) + (DD 54 - 10 * Numerics.mu 54) * 1)
  have H5 := integral_mono_ae J1.i J2.i (by
    --> ⊢ (fun x => ∑ i, M i x + ∑ i, R i x + (∑ i, s (x i)) * ψ x ^ 2) ≤ᵐ[volume] fun x => (∑ i, f (x i)) * (en Vt ψ x - E * ψ x ^ 2) + ψ x / 2 * ∑ i, ∑ k, 2 * g (x i) * (x i).ofLp k * dN ψ i k x + en Vt ψ x + (DD 54 - 10 * Numerics.mu 54) * ψ x ^ 2
    filter_upwards [v2 9] with x h
    --> x : Cf 10;  h : ∑ i, v (x i) ≤ Ve x + DD 54
    --> ⊢ ∑ i, M i x + ∑ i, R i x + (∑ i, s (x i)) * ψ x ^ 2 ≤ (∑ i, f (x i)) * (en Vt ψ x - E * ψ x ^ 2) + ψ x / 2 * ∑ i, ∑ k, 2 * g (x i) * (x i).ofLp k * dN ψ i k x + en Vt ψ x + (DD 54 - 10 * Numerics.mu 54) * ψ x ^ 2
    have k i : M i x+R i x = f (x i)*(en Vt ψ x-E*ψ x^2)+ψ x/2*∑ k, 2*g (x i)*x i k*dN ψ i k x+∑ k, dN ψ i k x^2/2+(Vn (x i)+v (x i)-mu 54-s (x i))*ψ x^2 := by
      simp only [M,R,Fin.sum_univ_three]; ring
    rw [← sum_add_distrib]; simp only [k]
    --> ⊢ ∑ x_1, (f (x x_1) * (en Vt ψ x - E * ψ x ^ 2) + ψ x / 2 * ∑ x_2, 2 * g (x x_1) * (x x_1).ofLp x_2 * dN ψ x_1 x_2 x + ∑ k, dN ψ x_1 k x ^ 2 / 2 + (Vn (x x_1) + v (x x_1) - Numerics.mu 54 - s (x x_1)) * ψ x ^ 2) + (∑ i, s (x i)) * ψ x ^ 2 ≤ …
    simp only [sum_add_distrib, sum_sub_distrib, ← sum_mul, ← mul_sum, sum_const, card_univ, Fintype.card_fin, nsmul_eq_mul, en, Vt]; push_cast
    linear_combination ψ x^2*h)
  --> H5 : ∫ (x : Cf 10), ∑ i, M i x + ∑ i, R i x + (∑ i, s (x i)) * ψ x ^ 2 ≤ ∫ (x : Cf 10), (∑ i, f (x i)) * (en Vt ψ x - E * ψ x ^ 2) + ψ x / 2 * ∑ i, ∑ k, 2 * g (x i) * (x i).ofLp k * dN ψ i k x + en Vt ψ x + (DD 54 - 10 * Numerics.mu 54) * ψ x ^ 2
  rw [J1.e,J2.e] at H5; simp only [dF] at H1; rw [N] at H3
  --> H3 : -(2 * ((trB 0 0 + 2 * trB 0 1) / 1.274 ^ 2 / 2) * 1) ≤ ∫ (x : Cf (9 + 1)), ∑ i, M i x
  --> H5 : ((∫ (x : Cf 10), ∑ i, M i x) + ∑ i, ∫ (x : Cf 10), R i x) + ∫ (x : Cf 10), (∑ i, s (x i)) * ψ x ^ 2 ≤ ((∫ (x : Cf 10), …) + ∫ (x : Cf 10), en Vt ψ x) + (DD 54 - 10 * Numerics.mu 54) * 1
  --> H1 : ∫ (x : Cf 10), … + ψ x / 2 * ∑ x_1, ∑ x_2, 2 * g (x x_1) * (x x_1).ofLp x_2 * dN ψ x_1 x_2 x ≤ …
  linarith only [H1,H2,H3,H4,H5,hf_bound F L]
lemma stable (F : Facts) : ∃ C, ∀ ψ, Test ψ → Anti spn ψ → ∫ x, ψ x^2 = 1 → C ≤ ∫ x, en Vt ψ x := by
  obtain ⟨-,b,c,-⟩ := F.2.2.2.1
  --> b : ∀ p < 54, 1 ≤ qq p ∧ ∀ i < 736 - 640, ∀ j < 1312, 0 ≤ cS p (640 + i) j;  c : ∀ k < 18, 0 < dl k
  have d := c 9 (by omega); have q := zero_le_one.trans (b 0 (by omega)).1
  --> d : 0 < dl 9;  q : 0 ≤ qq 0
  refine ⟨10*mu 0-DD 0-(trA 0 0+2*trA 0 1)/1.274^2-qq 0*∑ i : Fin 10, 1/√(dl 9), fun ψ t A N => ?_⟩
  --> ψ : Cf 10 → ℝ;  t : Test ψ;  A : Anti spn ψ;  N : ∫ (x : Cf 10), ψ x ^ 2 = 1
  --> ⊢ 10 * Numerics.mu 0 - DD 0 - (trA 0 0 + 2 * trA 0 1) / 1.274 ^ 2 - qq 0 * ∑ i, 1 / √(dl 9) ≤ ∫ (x : Cf 10), en Vt ψ x
  have a := scr0 F (p := 0) (by omega) t A
  --> a : ((↑9 + 1) * Numerics.mu 0 - DD 0 - (trA 0 0 + 2 * trA 0 1) / 1.274 ^ 2) * ∫ (x : Cf (9 + 1)), ψ x ^ 2 ≤ (∫ (x : Cf (9 + 1)), en Vt ψ x) + qq 0 * ∫ (x : Cf (9 + 1)), (∑ i, WW (sn (0 / 9)) (zn (9 + 0 % 9)) (dl (9 + 0 % 9)) (x i)) * ψ x ^ 2
  have : ∫ x, (∑ i, WW (sn 0) (zn 9) (dl 9) (x i))*ψ x^2 ≤ ∫ x, (∑ i : Fin 10, 1/√(dl 9))*ψ x^2 :=
    integral_mono_of_nonneg (.of_forall fun x => by simp only [WW, Pi.zero_apply]; positivity) ((Pot.cont continuous_const).sq t) (.of_forall fun x => by
      --> x : Cf 10
      --> ⊢ (fun x => (∑ i, WW (sn 0) (zn 9) (dl 9) (x i)) * ψ x ^ 2) x ≤ (fun x => (∑ i, 1 / √(dl 9)) * ψ x ^ 2) x
      simp only [WW]; gcongr; /-> i : Fin 10;  a✝ : i ∈ univ  ⊢ dl 9 ≤ (ss (x i) + sn 0) ^ 2 + ((x i).ofLp 2 - zn 9) ^ 2 + dl 9 -/ exact le_add_of_nonneg_left (by positivity))
  rw [integral_const_mul,N] at this; rw [N] at a; push_cast at a
  --> this : ∫ (x : Cf 10), (∑ i, WW (sn 0) (zn 9) (dl 9) (x i)) * ψ x ^ 2 ≤ (∑ i, 1 / √(dl 9)) * 1
  --> a : ((9 + 1) * Numerics.mu 0 - DD 0 - (trA 0 0 + 2 * trA 0 1) / 1.274 ^ 2) * 1 ≤ (∫ (x : Cf 10), en Vt ψ x) + qq 0 * ∫ (x : Cf 10), (∑ x_1, WW (sn 0) (zn 9) (dl 9) (x x_1)) * ψ x ^ 2
  linarith only [a,mul_le_mul_of_nonneg_left this q]
lemma coul_eq {n} (x : Cf n) : coulomb nuclei x = Vt x := by
  have e i j : 1/‖x i-x j‖ = (if j< i then 1/‖x i-x j‖ else 0)+(if i<j then 1/‖x j-x i‖ else 0) := by
    rcases lt_trichotomy i j with h | h | h
    --> h : i < j
    · simp [h,h.not_gt,norm_sub_rev]
    --> h : i = j
    · simp [h]
    --> h : j < i
    · simp [h,h.not_gt]
  have : Ve x = ∑ i, ∑ j ∈ Iio i, 1/‖x i-x j‖ := by
    rw [Ve, sum_congr rfl fun i _ => sum_congr rfl fun j _ => e i j]; simp only [sum_add_distrib]
    --> ⊢ 1 / 2 * ((∑ x_1, ∑ x_2, if x_2 < x_1 then 1 / ‖x x_1 - x x_2‖ else 0) + ∑ x_1, ∑ x_2, if x_1 < x_2 then 1 / ‖x x_2 - x x_1‖ else 0) = ∑ i, ∑ j < i, 1 / ‖x i - x j‖
    rw [sum_comm (f := fun i j => if i<j then 1/‖x j-x i‖ else 0)]; simp only [← sum_filter, filter_gt_eq_Iio]; /-> ⊢ 1 / 2 * (∑ x_1, ∑ x_2 < x_1, 1 / ‖x x_1 - x x_2‖ + ∑ x_1, ∑ x_2 < x_1, 1 / ‖x x_1 - x x_2‖) = ∑ x_1, ∑ x_2 < x_1, 1 / ‖x x_1 - x x_2‖ -/ ring
  rw [Vt,this,← sum_add_distrib]; refine sum_congr rfl fun i _ => ?_
  --> i : Fin n;  x✝ : i ∈ univ
  --> ⊢ ∑ j < i, 1 / ‖x i - x j‖ - (List.map (fun n => n.1 / ‖x i - n.2‖) nuclei).sum = Vn (x i) + ∑ j < i, 1 / ‖x i - x j‖
  simp only [nuclei, Vn, ax, List.map_cons, List.map_nil, List.sum_cons, List.sum_nil]; /-> ⊢ ∑ j < i, 1 / ‖x i - x j‖ - (6 / ‖x i - !₂[0, 0, -1.274]‖ + (6 / ‖x i - !₂[0, 0, 1.274]‖ + 0)) = -6 * (1 / ‖x i - !₂[0, 0, -1.274]‖ + 1 / ‖x i - !₂[0, 0, 1.274]‖) + ∑ j < i, 1 / ‖x i - x j‖ -/ ring
lemma final (F : Facts) : 0≤quantity ∧ quantity≤3.648811 := by
  let S := molecule 10 5 nuclei
  have st ψ : S.IsState ψ ↔ Test ψ ∧ Anti spn ψ ∧ ∫ x, ψ x^2 = 1 := by
    have : S.Allowed ψ ↔ Anti spn ψ := by simp only [S, molecule, Pauli, Anti, spn, decide_eq_decide]
    rw [← this]; /-> ⊢ S.IsState ψ ↔ Test ψ ∧ S.Allowed ψ ∧ ∫ (x : Fin 10 → Space), ψ x ^ 2 = 1 -/ exact ⟨fun h => ⟨⟨h.1,h.2.1⟩,h.2.2⟩,fun h => ⟨h.1.1,h.1.2,h.2⟩⟩
  have eq ψ (h : S.IsState ψ) : S.energy ψ = (∫ x, en Vt ψ x)+nuclearRepulsion nuclei := by
    obtain ⟨t,-,N⟩ := (st ψ).1 h
    --> t : Test ψ;  N : ∫ (x : Fin 10 → Space), ψ x ^ 2 = 1
    exact (((HI.mk (en_int pVt t) rfl).add ((HI.of N one_pos).mul (nuclearRepulsion nuclei))).cg (fun x => by simp only [S, molecule, kinetic, coul_eq, en, dN, ee, mul_one]; ring) (by ring)).e
  have low E (h : ∀ ψ, S.IsState ψ → E≤∫ x, en Vt ψ x) : Lower spn Vt E := fun ψ t A => by
    --> E : ℝ;  h : ∀ (ψ : (Fin 10 → Space) → ℝ), S.IsState ψ → E ≤ ∫ (x : Cf 10), en Vt ψ x;  ψ : Cf 10 → ℝ
    --> t : Test ψ;  A : Anti spn ψ  ⊢ E * ∫ (x : Cf 10), ψ x ^ 2 ≤ ∫ (x : Cf 10), en Vt ψ x
    by_cases z : ∀ x, ψ x = 0
    --> z : ∀ (x : Cf 10), ψ x = 0
    · obtain rfl : ψ = fun _ => 0 := funext z
      --> t : Test fun x => 0;  A : Anti spn fun x => 0;  z : ∀ (x : Cf 10), (fun x => 0) x = 0
      --> ⊢ E * ∫ (x : Cf 10), (fun x => 0) x ^ 2 ≤ ∫ (x : Cf 10), en Vt (fun x => 0) x
      simp [en,dN]
    --> z : ¬∀ (x : Cf 10), ψ x = 0
    obtain ⟨x,hx⟩ := not_forall.1 z; have := t.c
    --> x : Cf 10;  hx : ¬ψ x = 0;  this : Continuous ψ
    have N : 0<∫ x, ψ x^2 := integral_pos_of_integrable_nonneg_nonzero (x := x) (by fun_prop) (by tint t) (fun _ => sq_nonneg _) (pow_ne_zero 2 hx)
    obtain ⟨c,c0,hc⟩ : ∃ c : ℝ, 0<c^2 ∧ c^2*∫ x, ψ x^2 = 1 := ⟨√(∫ x, ψ x^2)⁻¹, by positivity, by rw [Real.sq_sqrt (by positivity), inv_mul_cancel₀ N.ne']⟩
    have a := h (fun x => c*ψ x) ((st _).2 ⟨t.mul contDiff_const, fun i j a b x => by simp only [A i j a b, mul_neg], by simp only [mul_pow, integral_const_mul, hc]⟩)
    --> a : E ≤ ∫ (x : Cf 10), en Vt (fun x => c * ψ x) x
    have b x : en Vt (fun x => c*ψ x) x = c^2*en Vt ψ x := by
      simp only [en, dN_mul (differentiable_const _) t.d, mul_add, mul_sum]; congr 1
      --> ⊢ ∑ x_1, ∑ x_2, (c * dN ψ x_1 x_2 x + ψ x * dN (fun x => c) x_1 x_2 x) ^ 2 / 2 = ∑ x_1, ∑ i, c ^ 2 * (dN ψ x_1 i x ^ 2 / 2)
      · simp [dN, mul_pow, mul_div_assoc]
      --> ⊢ Vt x * (c * ψ x) ^ 2 = c ^ 2 * (Vt x * ψ x ^ 2)
      · ring
    simp only [b, integral_const_mul] at a
    --> a : E ≤ c ^ 2 * ∫ (a : Cf 10), en Vt ψ a
    apply le_of_mul_le_mul_left _ c0; /-> ⊢ c ^ 2 * (E * ∫ (x : Cf 10), ψ x ^ 2) ≤ c ^ 2 * ∫ (x : Cf 10), en Vt ψ x -/ linear_combination a+E*hc
  obtain ⟨C,hC⟩ := stable F
  --> C : ℝ
  --> hC : ∀ (ψ : Cf 10 → ℝ), Test ψ → Anti spn ψ → ∫ (x : Cf 10), ψ x ^ 2 = 1 → C ≤ ∫ (x : Cf 10), en Vt ψ x
  have bd : BddBelow (S.energy '' {ψ | S.IsState ψ}) := ⟨C+nuclearRepulsion nuclei, by
    --> ⊢ C + nuclearRepulsion nuclei ∈ lowerBounds (S.energy '' {ψ | S.IsState ψ})
    rintro _ ⟨ψ,h,rfl⟩; obtain ⟨t,A,N⟩ := (st ψ).1 h; /-> ψ : (Fin 10 → Space) → ℝ;  h : ψ ∈ {ψ | S.IsState ψ};  t : Test ψ;  A : Anti spn ψ;  N : ∫ (x : Fin 10 → Space), ψ x ^ 2 = 1  ⊢ C + nuclearRepulsion nuclei ≤ S.energy ψ -/ linarith [eq ψ h, hC ψ t A N]⟩
  have ne : {ψ | S.IsState ψ}.Nonempty := by
    by_contra n; have := hf_bound F (low 0 fun ψ h => (n ⟨ψ,h⟩).elim); /-> n : ¬{ψ | S.IsState ψ}.Nonempty;  this : 0 ≤ -88.3199  ⊢ False -/ linarith
  have L := low (S.groundEnergy-nuclearRepulsion nuclei) fun ψ h => by
    --> ψ : (Fin 10 → Space) → ℝ;  h : S.IsState ψ
    --> ⊢ S.groundEnergy - nuclearRepulsion nuclei ≤ ∫ (x : Cf 10), en Vt ψ x
    have : S.groundEnergy ≤ S.energy ψ := csInf_le bd ⟨ψ,h,rfl⟩
    linarith [eq ψ h]
  --> L : Lower spn Vt (S.groundEnergy - nuclearRepulsion nuclei)
  have ev : ∀ᶠ a in nhdsWithin (0:ℝ) (Set.Ioi 0), S.groundValue (mean fun x => ∑ i, spike a ‖x i - !₂[0,0,0]‖) ∈ Set.Icc 0 3.648811 := by
    filter_upwards [Ioo_mem_nhdsGT (show (0:ℝ)<0.000001 by norm_num)] with a ⟨a0,a1⟩
    --> a : ℝ;  a0 : 0 < a;  a1 : a < 1e-6
    obtain ⟨ε,e0,H⟩ := dens F L (pow_pos a0 2) (by nlinarith)
    --> ε : ℝ;  e0 : ε > 0
    --> H : ∀ (ψ : Cf 10 → ℝ), Test ψ → Anti spn ψ → ∫ (x : Cf 10), ψ x ^ 2 = 1 → ∫ (x : Cf 10), en Vt ψ x ≤ S.groundEnergy - nuclearRepulsion nuclei + ε → ∫ (x : Cf 10), (∑ i, 3.529 * 3 / 4 * a ^ 2 * nn 0 (tt (a ^ 2) (x i)) ^ 5) * ψ x ^ 2 ≤ 3.648811 * (π * 3.529)
    simp only [show (!₂[0,0,0] : Space) = 0 from ext3 rfl rfl rfl, sub_zero]
    --> ⊢ S.groundValue (mean fun x => ∑ x_1, spike a ‖x x_1‖) ∈ Set.Icc 0 3.648811
    have sp y : 3.529*3/4*a^2*nn 0 (tt (a^2) y)^5 = (π*3.529)*spike a ‖y‖ := by simp only [nn,tt,spike,add_zero]; /-> ⊢ 3.529 * 3 / 4 * a ^ 2 * (√(‖y‖ ^ 2 + a ^ 2))⁻¹ ^ 5 = π * 3.529 * (3 * a ^ 2 / (4 * π * √(‖y‖ ^ 2 + a ^ 2) ^ 5)) -/ field_simp
    simp only [sp, ← mul_sum] at H; simp only [mul_assoc (π*3.529), integral_const_mul] at H
    --> H : ∀ (ψ : Cf 10 → ℝ), Test ψ → Anti spn ψ → ∫ (x : Cf 10), ψ x ^ 2 = 1 → … → π * 3.529 * ∫ (a_5 : Cf 10), (∑ i, spike a ‖a_5 i‖) * ψ a_5 ^ 2 ≤ 3.648811 * (π * 3.529)
    let T := {b | ∃ ε>0, ∀ ψ, S.IsState ψ → S.energy ψ≤S.groundEnergy+ε → b≤ mean (fun x => ∑ i, spike a ‖x i‖) ψ}
    have z : 0 ∈ T := ⟨1,one_pos,fun ψ _ _ => by unfold mean spike; /-> ψ : (Fin 10 → Space) → ℝ;  x✝¹ : S.IsState ψ;  x✝ : S.energy ψ ≤ S.groundEnergy + 1  ⊢ 0 ≤ ∫ (x : Fin 10 → Space), (fun x => ∑ i, 3 * a ^ 2 / (4 * π * √(‖x i‖ ^ 2 + a ^ 2) ^ 5)) x * ψ x ^ 2 -/ positivity⟩
    have u : ∀ b ∈ T, b≤3.648811 := by
      rintro b ⟨δ,d0,h⟩
      --> b δ : ℝ;  d0 : δ > 0
      --> h : ∀ (ψ : (Fin 10 → Space) → ℝ), S.IsState ψ → S.energy ψ ≤ S.groundEnergy + δ → b ≤ mean (fun x => ∑ i, spike a ‖x i‖) ψ
      obtain ⟨_,⟨ψ,s,rfl⟩,l⟩ := exists_lt_of_csInf_lt (ne.image S.energy) (lt_add_of_pos_right S.groundEnergy (lt_min e0 d0))
      --> ψ : (Fin 10 → Space) → ℝ;  s : ψ ∈ {ψ | S.IsState ψ};  l : S.energy ψ < S.groundEnergy + min ε δ
      obtain ⟨t,A,N⟩ := (st ψ).1 s
      --> t : Test ψ;  A : Anti spn ψ;  N : ∫ (x : Fin 10 → Space), ψ x ^ 2 = 1
      refine (h ψ s (by linarith [min_le_right ε δ])).trans ?_
      --> ⊢ mean (fun x => ∑ i, spike a ‖x i‖) ψ ≤ 3.648811
      exact le_of_mul_le_mul_left ((H ψ t A N (by linarith [eq ψ s, min_le_left ε δ])).trans_eq (mul_comm _ _)) (by positivity)
    exact ⟨le_csSup ⟨_,u⟩ z, csSup_le ⟨_,z⟩ u⟩
  have l := ev.mono fun _ h => h.1; have u := ev.mono fun _ h => h.2
  --> l : ∀ᶠ (x : ℝ) in nhdsWithin 0 (Set.Ioi 0), 0 ≤ S.groundValue (mean fun x_1 => ∑ i, spike x ‖x_1 i - !₂[0, 0, 0]‖)
  --> u : ∀ᶠ (x : ℝ) in nhdsWithin 0 (Set.Ioi 0), S.groundValue (mean fun x_1 => ∑ i, spike x ‖x_1 i - !₂[0, 0, 0]‖) ≤ 3.648811
  exact ⟨Filter.le_liminf_of_le (Filter.isCoboundedUnder_ge_of_eventually_le _ u) l, Filter.liminf_le_of_frequently_le u.frequently (Filter.isBoundedUnder_of_eventually_ge l)⟩
end Main
theorem main : Facts → Claim (0) ∧ ¬Claim (3.6488110001) :=
  fun F => ⟨(final F).1, fun h => absurd (le_trans h (final F).2) (by norm_num)⟩
```
